# The critical power for self-focusing: bounds proved in Lean

## Problem

I want a rigorous lower bound on the critical power for self-focusing, below which a laser beam in a Kerr medium can't collapse. In scaled units, the beam's envelope obeys i ∂ψ/∂z + Δψ + |ψ|²ψ = 0, where Δ acts in the plane across the beam, and its power is the integral of |ψ|² over that plane. The critical power is the largest P for which the Gagliardo–Nirenberg inequality

P ∫|ψ|^(2σ + 2) ≤ (σ + 1) (∫|∇ψ|²)^σ ∫|ψ|²,

with the Kerr medium's exponent σ = 1, holds for every ψ on the plane. It's enough to consider real ψ, but the bound must hold whether or not ψ has any symmetry. The same number sets the threshold for the collapse of a flat Bose–Einstein condensate whose atoms attract, and the best constant in Ladyzhenskaya's inequality. The known value, from my own finite-element calculation of the Townes soliton, is 11.700896524560.

## Result

The exact value is 11.70089652455965387865397267786890773699812823191894053509128808602960191423201… The proved lower and upper bounds agree to 25552 decimal places. The bounds differ by 3.1e-25554 of the upper one. The known value quoted above is only approximate.

## The claim in Lean 4

```lean
import Mathlib

open MeasureTheory

abbrev Space := EuclideanSpace ℝ (Fin 2)

/-- The refractive index rises as this power of the intensity. -/
noncomputable def exponent : ℝ := 1

/-- The square of the gradient of `ψ` at `x`. -/
noncomputable def gradSq (ψ : Space → ℝ) (x : Space) : ℝ :=
  ∑ k, fderiv ℝ ψ x (EuclideanSpace.single k 1) ^ 2

/-- The Gagliardo–Nirenberg inequality holds in the plane, with the constant `bound`. -/
def Claim (bound : ℝ) : Prop :=
  ∀ ψ : Space → ℝ, ContDiff ℝ (⊤ : ℕ∞) ψ → HasCompactSupport ψ →
    bound * ∫ x, (ψ x ^ 2) ^ (exponent + 1) ≤
      (exponent + 1) * (∫ x, gradSq ψ x) ^ exponent * ∫ x, ψ x ^ 2
```

## Numerical facts

These assertions were checked in ball arithmetic. The proof assumes them, as the proposition `Facts` about exact real numbers, with their definitions in the namespace `Numerics`. A body of `...` stands for an array in the certificate.

```python
bits = 16384

# ---------------------------------------------------------------------------------------------------------------------
# Part 1. What the proof reads.
#
# The trial function has four pieces. On each, with X in [-2, 2], u = b - tX and v = a + tX, the variable y = r^2/4 is
# c v/u or c (v/u)^2, and the function is u^3 (cubic + (X^2 - 4)^2 h) / 2^d, for a Chebyshev series h over the integers.
# Its action and the mean square of its residual are integers, which we check modulo enough primes.
# ---------------------------------------------------------------------------------------------------------------------
def scale() -> Nat: ...
def tt() -> Nat: ...
def bb() -> Nat: ...
def terms() -> Nat: ...
def weights() -> Nat: ...
def primes() -> Nat: ...
def accuracy() -> Nat: ...
def chunks() -> Nat: ...
def rho() -> Real: ...
def cn(J: Nat) -> Nat: ...
def cd(J: Nat) -> Nat: ...
def mm(J: Nat, i: Nat) -> Nat: ...
def normbits(J: Nat) -> Nat: ...
def norm1(J: Nat) -> Real: ...
def dat(i: Nat) -> Nat: ...
def doff(i: Nat) -> Nat: ...
def dlen(i: Nat) -> Nat: ...
def prime(i: Nat) -> Nat: ...
def root(i: Nat) -> Nat: ...
def radix(i: Nat, l: Nat) -> Nat: ...
def blocks(J: Nat, k: Nat) -> Nat: ...
def start(J: Nat, k: Nat) -> Nat: ...
def negative(J: Nat, k: Nat) -> Nat: ...

def aa(J: Nat) -> Nat:
    return 2 * tt() if J == 0 else bb()

def kappa(J: Nat) -> Nat:
    return tt() * (2 * tt() + bb()) if J == 0 else 4 * tt() * bb()

# Long integers. 0 is a common denominator, 1 + J and 6 + J are the value and slope at the joints,
# 11 + J and 15 + J are a piece's action and its remainder, and 19 + J is its squared residual.
def bigr(i: Nat) -> Real:
    return sum(dat(doff(i) + l) * real(1073741824) ** l for l in range(dlen(i)))

def horner(q: Nat, o: Nat, l: Nat, acc: Nat) -> Nat:
    return acc if l == 0 else horner(q, o, l - 1, (acc * 1073741824 + dat(o + (l - 1))) % q)

def bigm(q: Nat, i: Nat) -> Nat:
    return horner(q, doff(i), dlen(i), 0)

def pw(q: Nat, x: Nat, e: Nat) -> Nat:
    return 1 if e == 0 else pw(q, x * x % q, e // 2) * (x if e % 2 == 1 else 1) % q

def over(q: Nat, x: Nat, k: Nat, fuel: Nat) -> Nat:
    return x if fuel == 0 else (x if k == 1 else over(q, x * (q - q // k) % q, q % k, fuel - 1))

def ng(q: Nat, x: Nat) -> Nat:
    return q - x % q

def bern(J: Nat, i: Nat) -> Real:
    return (mm(J, 0) * bigr(1 + J) if i == 0 else mm(J, 1) * bigr(1 + J) - mm(J, 2) * bigr(6 + J) if i == 1 else
            (3 * real(mm(J, 5)) - mm(J, 3)) * bigr(2 + J) + mm(J, 4) * bigr(7 + J) if i == 2 else mm(J, 5) * bigr(2 + J))

def mb(q: Nat, J: Nat, i: Nat, k: Nat) -> Nat:
    return mm(J, i) % q * bigm(q, k + J) % q

def nodes(i: Nat) -> Nat:
    return radix(i, 0) * (radix(i, 1) * (radix(i, 2) * (radix(i, 3) * (radix(i, 4) * (4)))))

# The weights L / k, for odd k, modulo each prime.
@table(primes())
def common(i: Nat) -> Nat:
    return bigm(prime(i), 0)

@table(primes(), weights() // 2)
def weight(i: Nat, l: Nat) -> Nat:
    return over(prime(i), common(i), 2 * l + 1, 2 * l + 1)

# The weighted action density and the squared residual at one node, as the two halves of a word.
def point(q: Nat, J: Nat, a: Nat, b: Nat, t: Nat, n1: Nat, n3: Nat, n4: Nat, A: Nat, B: Nat, C: Nat, G0: Nat, G1: Nat, G2: Nat, G3: Nat,
          X: Nat, s: Nat, h: Nat, h1: Nat, h2: Nat, w: Nat) -> Nat:
    s2 = s * s % q
    k1 = s * h1 % q
    P = (G0 + G1 * X + (G2 + G3 * X + s2 * h) % q * s2) % q
    P1 = (G1 + 8 * G3 + 2 * G2 * X + (3 * G3 + 4 * X * h + k1) % q * s2) % q
    u = (b + n1 * X) % q
    v = (a + t * X) % q
    u2 = u * u % q
    q1 = (u * P1 + n3 * P) % q
    Q = u * P % q * u2 % q
    f = (Q * Q % q * B + C) % q
    jp = (u if J == 0 else v) * P % q
    Au = A * u % q
    def square() -> Nat:
        P2 = (2 * G2 + (12 * s2 + 32) % q * h + (6 * G3 + 7 * k1) % q * X + s2 * h2) % q
        R = (((t * q1 + (u * P2 + n4 * P1) % q * v) % q * u + n3 * v % q * q1) % q * u % q * Au + jp * f) % q
        return R * R % q
    def density() -> Nat:
        Q1 = u2 * q1 % q
        return s * w % q * ((Q1 * Q1 % q * v % q * (2 * (q - Au)) + jp * Q % q * (f + C)) % q) % q
    return density() + 4294967296 * square()

# ---------------------------------------------------------------------------------------------------------------------
# Part 2. Helpers that rebuild the digits of h, which are far too many for data.npz. The proof needs to know nothing of them.
#
# From values at 256 Chebyshev points, we find local Taylor series and interpolate them. Each later pass finds the
# residual exactly, and solves the linearized equation for the next digits.
# ---------------------------------------------------------------------------------------------------------------------
def seed(p: Nat, J: Nat, i: Nat, l: Nat) -> Nat: ...
def cubic(J: Nat, k: Nat, l: Nat) -> Nat: ...
def operator(J: Nat, kind: Nat, k: Nat, l: Nat) -> Nat: ...
def gprime(p: Nat, i: Nat, l: Nat) -> Nat: ...
def owner(J: Nat, i: Nat) -> Nat: ...

def two(e: Nat) -> Real:
    return real(2) ** e

def alt(e: Nat, x: Real) -> Real:
    return x if e % 2 == 0 else -x

def gap(i: Nat, j: Nat) -> Nat:
    return i - j if j < i else j - i

def seedr(p: Nat, J: Nat, i: Nat) -> Real:
    return alt(seed(p, J, i, 0), sum(seed(p, J, i, l + 1) * two(60 * l) for l in range(273))) / two(16320)

@table(4, 4, 12)
def opr(J: Nat, kind: Nat, k: Nat) -> Real:
    return alt(operator(J, kind, k, 0), sum(operator(J, kind, k, l + 1) * two(60 * l) for l in range(3)))

@table(1024)
def cos2(k: Nat) -> Real:
    return 2 * cos(pi * k / 512)

@table(256)
def sec4(k: Nat) -> Real:
    return 1 / (2 * cos2(k))

def local(J: Nat, kind: Nat, i: Nat, j: Nat) -> Real:
    return (sum(opr(J, kind, k + 1) * real(k + 1) ** j * cos2(((k + 1) * (2 * i + 1) + 256 * (j + (3 if kind == 1 else 0))) % 1024) for k in range(11))
            + (opr(J, kind, 0) if j == 0 else 0)) / factorial(j)

@table(4, 4, 256, 42)
def local1(J: Nat, kind: Nat, i: Nat, j: Nat) -> Real:
    return local(J, kind, i, j)

def first_kernel(J: Nat, i: Nat, j: Nat, l: Nat, x: Real) -> Real:
    return (local1(J, 2, i, j - l) * (l - 1) + local1(J, 1, i, j - 1 - l)) * l + (local1(J, 0, i, j - 2 - l) + x if l + 2 <= j else 0)

# Entries 3j, 3j + 1 and 3j + 2 are Taylor coefficients of p, of p^2, and of p^2 times its coefficient in the equation.
# Loops of at most seven steps stay on one core, which is safer for such short sums.
@table(4, 256, 126)
def taylor(J: Nat, i: Nat, m: Nat) -> Real:
    return (seedr(0, J, 2 * i + m // 3) if m == 0 or m == 3 else
            sum(taylor(J, i, min(m - 1, 3 * (7 * k + l))) * taylor(J, i, m - 1 - 3 * (7 * k + l)) * (1 if 6 * (7 * k + l) == m - 1 else 2) for k in range((m // 6 + 1 + 6) // 7) for l in range(min(7, m // 6 + 1 - 7 * k))) if m % 3 == 1 else
            sum(taylor(J, i, m - 1 - 3 * (7 * k + l)) * local1(J, 3, i, (7 * k + l)) for k in range((m // 3 + 1 + 6) // 7) for l in range(min(7, m // 3 + 1 - 7 * k))) if m % 3 == 2 else
            -sum(taylor(J, i, min(m - 1, 3 * (7 * k + l))) * first_kernel(J, i, m // 3, (7 * k + l), taylor(J, i, m - 4 - 3 * (7 * k + l))) for k in range((m // 3 + 6) // 7) for l in range(min(7, m // 3 - 7 * k)))
            / (local1(J, 2, i, 0) * (m // 3 * (m // 3 - 1))))

# Coefficients of the polynomial whose roots are the first m of 0, -1, 1, -2, 2 and so on, except for number c.
def alias(c: Nat) -> Real:
    return alt(c, real((c + 1) // 2))

@table(112, 113, 112)
def lagrange(c: Nat, m: Nat, j: Nat) -> Real:
    return (0 if m < j else 1 if m == 0 else lagrange(c, m - 1, j) if m == c + 1 else
            (lagrange(c, m - 1, j - 1) if 0 < j else 0) - alias(m - 1) * lagrange(c, m - 1, j))

@table(112, 112)
def binomial(j: Nat, l: Nat) -> Real:
    return choose(j, l)

@table(257, 112)
def shifted(k: Nat, j: Nat) -> Real:
    return (-real(k)) ** j

coarse = two(16320)
medium = two(14374)
overpi = 1 / pi

def search(x: Real, lo: Nat, step: Nat) -> Nat:
    return lo if step == 0 else search(x, lo if x < real(lo + step) else lo + step, step // 2)

def word(x: Real) -> Nat:
    return search((x + coarse) - coarse, 0, 576460752303423488)

# The fractional part of x / pi.
def fraction(x: Real) -> Real:
    y = (x + medium) - medium
    return 0.5 - arctan(cos(y) / sin(y)) * overpi

# x modulo 2^200, if it's below 2^(200 + 58 l).
def strip(x: Real, l: Nat) -> Real:
    return x if l == 0 else strip(x - (real(word(x / two(142 + 58 * l) + 576460752303423488.49)) - 576460752303423488) * two(142 + 58 * l), l - 1)

@table(3, 27)
def cofactor(p: Nat, i: Nat) -> Real:
    return prod(real(1 if j // 2 == i else gprime(p, j, 0)) for j in range(54))

@table(3, 54, 16)
def gbase(p: Nat, i: Nat, l: Nat) -> Nat:
    return pw(gprime(p, i, 0), 1073741824, l)

# ---------------------------------------------------------------------------------------------------------------------
# Part 3. One piece. The result is the number of failures.
# ---------------------------------------------------------------------------------------------------------------------
def piece(J: Nat) -> Nat:
    # The digits of h. The proof holds whatever they are.
    @table(42, 256)
    def p0i256(j: Nat, i: Nat) -> Real:
        return taylor(J, i, 3 * j) * alt((j + 1) // 2 + i * j, factorial(j))
    def p0u256(j: Nat, i: Nat, l: Nat) -> Real:
        return (p0i256(j, i * 1 + l) - p0i256(j, (255 - i) * 1 + l)) * sec4((2 * i + 1) * 1)
    @table(42, 256)
    def p0i128(j: Nat, k: Nat) -> Real:
        i = k // 2
        l = k % 2
        return p0u256(j, i, l - 1) if 1 <= l else (p0i256(j, i * 1 + l) + p0i256(j, (255 - i) * 1 + l)) * 0.5 + (p0u256(j, i, 1 - l) if 0 < l … (the rest is unrolled code or a table)
# ---------------------------------------------------------------------------------------------------------------------
# Part 4. The facts.
# ---------------------------------------------------------------------------------------------------------------------
Lam = real(2) ** scale()
delta = 1 / real(2) ** accuracy()
UU = real(bb()) + 2 * real(tt())
VV = real(bb()) - 2 * real(tt())
modulus = prod(real(prime(i)) for i in range(primes()))

# Bounds on the Chebyshev coefficients, with weights rho^k, of u and v, of h and its derivatives and the cubic, and of the integrands.
umax = bb() + tt() * (2 * rho())

def pmax(J: Nat) -> Real:
    return 1000 * rho() ** 4 * (real(terms()) ** 2 * real(2) ** normbits(J) + sum(abs(bern(J, i)) for i in range(4)))

def rmax(J: Nat) -> Real:
    return (cd(J) * Lam ** 2 * 21 * umax ** 5 * pmax(J)
            + cn(J) * real(kappa(J)) ** 2 * umax * pmax(J) * (Lam ** 2 + (umax ** 3 * pmax(J)) ** 2))

def smax(J: Nat) -> Real:
    return (cd(J) * Lam ** 2 * 32 * umax ** 8 * pmax(J) ** 2
            + cn(J) * real(kappa(J)) ** 2 * umax ** 4 * pmax(J) ** 2 * (2 * Lam ** 2 + (umax ** 3 * pmax(J)) ** 2))

def yleft(J: Nat) -> Real:
    return 0 if J == 0 else cn(J) / cd(J) * (VV / UU) ** 2

def yright(J: Nat) -> Real:
    return cn(J) / cd(J) * (4 * real(tt()) / VV if J == 0 else (UU / VV) ** 2)

def action(c: Nat) -> Real:
    return (real(705438257549020504848517…(3613 characters)) if c == 0 else
            real(404613144131929072543987…(3613 characters)) if c == 1 else
            real(523032035705488128608011…(3613 characters)) if c == 2 else
            real(316880347290606234753864…(3613 characters)) if c == 3 else
            real(175988759216881717727350…(3613 characters)) if c == 4 else
            real(461586518934928821436368…(3613 characters)) if c == 5 else
            real(326663100630115477638653…(3613 characters)) if c == 6 else
            real(283271596910523149965482…(434 characters)) if c == 7 else 0)

… (the rest is unrolled code or a table)
assert scale() == 42720 and accuracy() == 42648 and chunks() == 8
assert 0 < tt() and 2 * tt() < bb() and 1 <= rho() and 0 < terms() and 0 < bigr(0) and dlen(5) == 0 and dlen(10) == 0 and 1 <= yright(0) and yright(3) <= 1073741824
assert all(k % 2 == 0 or bigm(k, 0) == 0 for k in range(weights()))
# The moduli are distinct primes, each with a root of unity of order 4 N.
assert all((i == 0 or prime(i - 1) < prime(i)) and 40000 <= prime(i) and prime(i) < 1600000000 and all(k < 2 or prime(i) % k != 0 for k in range(40000))
           and 3 * terms() + 20 < nodes(i) and 4 * terms() + 26 + weights() < 2 * nodes(i) and weights() <= nodes(i) and nodes(i) < prime(i)
           and all(0 < radix(i, l) and radix(i, l) <= 11 for l in range(5)) and pw(prime(i), root(i), 2 * nodes(i)) + 1 == prime(i)
           and all(k == 0 or nodes(i) % k != 0 or pw(prime(i), root(i), 4 * k) % prime(i) != 1 for k in range(nodes(i) // 2 + 1)) for i in range(primes()))
# The pieces join with a continuous derivative.
assert all(0 < cn(J) and 0 < cd(J) and UU * mm(J, 1) == (3 * UU + 12 * real(tt())) * mm(J, 0) and VV * mm(J, 3) == 12 * real(tt()) * mm(J, 5) for J in range(4))
assert all(VV ** 3 * mm(J, 5) == UU ** 3 * mm(J + 1, 0)
           and VV ** 4 * (real(aa(J)) + 2 * real(tt())) * mm(J, 4) * kappa(J + 1) == UU ** 4 * VV * mm(J + 1, 2) * kappa(J)
           and real(cn(J)) * cd(J + 1) * UU ** 2 * (4 * real(tt()) * VV if J == 0 else UU ** 2) == real(cn(J + 1)) * cd(J) * VV ** 4 for J in range(3))
# The function is positive on the first piece, and small on the others.
assert all((64 * abs(bern(J, i) / (1 if i % 3 == 0 else 3)) + 16 * norm1(J) * Lam) * UU ** 3 <= (10 if J == 0 else 0.9) * Lam for J in range(4) for i in range(4))
assert Lam / 1024 / VV ** 3 + 16 * (norm1(0) * Lam) <= min(
    min(64 * bern(0, 0), 64 * bern(0, 3)), min(min(16 * (bern(0, 0) + bern(0, 1)), 16 * (bern(0, 2) + bern(0, 3))), 32 / 3 * (bern(0, 1) + bern(0, 2))))
# There are enough primes, and the residual and the error in the action are small.
assert all(4 * bigr(0) * smax(J) + (bigr(0) * kappa(J) * (cd(J) * Lam ** 2) * bigr(11 + J) + bigr(15 + J)) < modulus and rmax(J) ** 2 + bigr(19 + J) < modulus for J in range(4))
assert all(2 * (3 * real(terms()) + 21) * sqrt(bigr(19 + J)) * UU ** 3 <= delta * cn(J) * real(kappa(J)) ** 2 * Lam ** 3 for J in range(4))
assert all(bigr(15 + J) + 4 * bigr(0) * rho() / rho() ** weights() * smax(J) <= delta ** 2 / 4 * (bigr(0) * kappa(J) * cd(J) * Lam ** 4) for J in range(4))
assert all(dlen(11 + J) == 400 * chunks() for J in range(4))
assert all(sum(dat(doff(11 + J) + (400 * c + l)) * real(1073741824) ** l for J in range(4) for l in range(400)) == action(c) for c in range(chunks()))
assert all(piece(J) == 0 for J in range(4))
```

The certificate's arrays, by value or by size: blocks: 4 × 28266; start: 4 × 28267; negative: 4 × 28266; owner: 4 × 1271167; seed: 3 × 4 × 512 × 274; gprime: 3 × 54 × 3; cubic: 4 × 4 × 713; operator: 4 × 4 × 12 × 4; scale = 42720; tt = 5; bb = 16; terms = 28266; weights = 56675; primes = 8604; accuracy = 42648; chunks = 8; mm: 4 × 6; normbits = [42710, 42707, 42709, 42705]; cn = [19, 16055, 458546855, 13096556725655]; cd = [12, 162, 13122, 1062882]; dat: 71850; dlen: 23; doff: 24; prime: 8604; root: 8604; radix: 8604 × 5; rho = 2.8489995996796798; norm1 = [2.1497861776877474e-06, 4.5290815893557366e-07, 1e-30, 1e-30].

## Proof

Comments that start with `-->` or `/->` are Lean's own output: what is new in the first goal and its hypotheses before the next tactic, apart from very long entries. In them, … is a subterm that hasn't changed since that goal or hypothesis was last shown.

```lean
/-! ## From the plane to the half-line: isoperimetry and rearrangement -/
section Radial
open Set Real Filter Topology
open scoped ENNReal

/-- The inequality for radial functions, in the variable `y = π r²`. -/
def RadialClaim (σ P : ℝ) : Prop :=
  ∀ (U U' : ℝ → ℝ) (Y : ℝ), (∀ y, HasDerivAt U (U' y) y) → Continuous U' → (∀ y, 0 ≤ U y) → 0 < Y →
    (∀ y, Y ≤ y → U y = 0) → P * ∫ y in 0..Y, (U y ^ 2) ^ (σ + 1) ≤
      (σ + 1) * (4 * π * ∫ y in 0..Y, y * U' y ^ 2) ^ σ * ∫ y in 0..Y, U y ^ 2

lemma cont_of_deriv {f f' : ℝ → ℝ} (h : ∀ y, HasDerivAt f (f' y) y) : Continuous f :=
  continuous_iff_continuousAt.2 fun y => (h y).continuousAt

lemma prim_deriv {f : ℝ → ℝ} (hf : Continuous f) (a y : ℝ) : HasDerivAt (fun y => ∫ x in a..y, f x) (f y) y :=
  (hf.integral_hasStrictDerivAt a y).hasDerivAt

lemma ftc {f f' : ℝ → ℝ} (h : ∀ y, HasDerivAt f (f' y) y) (hc : Continuous f') (a b : ℝ) :
    ∫ x in a..b, f' x = f b - f a :=
  intervalIntegral.integral_eq_sub_of_hasDerivAt (fun x _ => h x) (hc.intervalIntegrable _ _)

lemma first_cross {f : ℝ → ℝ} (hf : Continuous f) {a b c : ℝ} (hab : a ≤ b) (ha : c ≤ f a) (hb : f b ≤ c) :
    ∃ s ∈ Icc a b, f s = c ∧ ∀ x ∈ Ico a s, c < f x := by
  obtain ⟨s, ⟨hs, hsc⟩, hm⟩ := (isCompact_Icc.inter_right (isClosed_le hf (continuous_const (y := c)))).exists_isLeast
    ⟨b, ⟨hab, le_rfl⟩, hb⟩
  --> s : ℝ;  hm : s ∈ lowerBounds (Icc a b ∩ {b | f b ≤ c});  hs : s ∈ Icc a b;  hsc : s ∈ {b | f b ≤ c}
  obtain ⟨x, hx, hxc⟩ := intermediate_value_Icc' hs.1 hf.continuousOn ⟨hsc, ha⟩
  --> x : ℝ;  hx : x ∈ Icc a s;  hxc : f x = c
  obtain rfl : x = s := le_antisymm hx.2 (hm ⟨⟨hx.1, hx.2.trans hs.2⟩, hxc.le⟩)
  exact ⟨x, hs, hxc, fun y hy => not_le.1 fun h => not_le.2 hy.2 (hm ⟨⟨hy.1, hy.2.le.trans hs.2⟩, h⟩)⟩

lemma ray_bound {g g' k : ℝ → ℝ} (hg : ∀ y, HasDerivAt g (g' y) y) (hc : Continuous g') {s t R : ℝ} (hst : s ≤ t)
    (hR : 0 ≤ R) (h0 : t ≤ g 0) (h1 : g R ≤ s) (hk : ∀ r, s < g r → g r < t → k r = -g' r) :
    ENNReal.ofReal (t - s) ≤ ∫⁻ r in Ioi 0, ENNReal.ofReal (k r) := by
  have cg := cont_of_deriv hg
  --> cg : Continuous g
  obtain ⟨b, hb, gb, lb⟩ := first_cross cg hR (hst.trans h0) h1
  --> b : ℝ;  hb : b ∈ Icc 0 R;  gb : g b = s;  lb : ∀ x ∈ Ico 0 b, s < g x
  obtain ⟨a, ha, ga, la⟩ := first_cross (f := fun x => -g (-x)) (by fun_prop) (a := -b) (b := 0) (c := -t)
    (by linarith [hb.1]) (by simpa [gb]) (by simpa)
  --> a : ℝ;  ha : a ∈ Icc (-b) 0;  ga : -g (-a) = -t;  la : ∀ x ∈ Ico (-b) a, -t < -g (-x)
  have i : IntegrableOn (fun r => -g' r) (Ioo (-a) b) := hc.neg.integrableOn_Icc.mono_set Ioo_subset_Icc_self
  have e : t - s = ∫ r in Ioo (-a) b, -g' r := by
    rw [← integral_Ioc_eq_integral_Ioo, ← intervalIntegral.integral_of_le (by linarith [ha.1]),
      intervalIntegral.integral_neg, ftc hg hc]
    --> ⊢ t - s = -(g b - g (-a))
    linarith
  calc _ ≤ ∫⁻ r in Ioo (-a) b, ENNReal.ofReal (-g' r) := by
        rw [e, integral_eq_lintegral_pos_part_sub_lintegral_neg_part i]
        --> ⊢ ENNReal.ofReal ((∫⁻ (a : ℝ) in Ioo (-a) b, ENNReal.ofReal (-g' a)).toReal - (∫⁻ (a : ℝ) in Ioo (-a) b, ENNReal.ofReal (- -g' a)).toReal) ≤ …
        exact ENNReal.ofReal_le_of_le_toReal (sub_le_self _ ENNReal.toReal_nonneg)
    _ = ∫⁻ r in Ioo (-a) b, ENNReal.ofReal (k r) := setLIntegral_congr_fun measurableSet_Ioo fun r hr => by
        --> r : ℝ;  hr : r ∈ Ioo (-a) b  ⊢ ENNReal.ofReal (-g' r) = ENNReal.ofReal (k r)
        rw [hk r (lb r ⟨by linarith [ha.2, hr.1], hr.2⟩) (by simpa using la (-r) ⟨by linarith [hr.2], by linarith [hr.1]⟩)]
    _ ≤ _ := lintegral_mono_set fun r hr => show 0 < r by linarith [ha.2, hr.1]

noncomputable def dir (θ : ℝ) : Space := cos θ • EuclideanSpace.single 0 1 + sin θ • EuclideanSpace.single 1 1

@[fun_prop] lemma dir_cont : Continuous dir := by unfold dir; fun_prop

noncomputable def polarM : Measure (ℝ × ℝ) := (volume.restrict (Ioi 0)).prod (volume.restrict (Ioo (-π) π))

instance : SFinite polarM := by unfold polarM; /-> ⊢ SFinite ((volume.restrict (Ioi 0)).prod (volume.restrict (Ioo (-π) π))) -/ infer_instance

lemma polar_int (f : Space → ℝ≥0∞) (hf : Measurable f) :
    ∫⁻ p, ENNReal.ofReal p.1 * f (p.1 • dir p.2) ∂polarM = ∫⁻ x, f x := by
  have m := (PiLp.volume_preserving_toLp (Fin 2)).comp (volume_preserving_finTwoArrow ℝ).symm
  --> m : MeasurePreserving (WithLp.toLp 2 ∘ ⇑MeasurableEquiv.finTwoArrow.symm) volume volume
  rw [← m.lintegral_comp hf, ← lintegral_comp_polarCoord_symm, polarM, Measure.prod_restrict]
  --> ⊢ ∫⁻ (p : ℝ × ℝ) in Ioi 0 ×ˢ Ioo (-π) π, … ∂volume.prod volume = ∫⁻ (p : ℝ × ℝ) in polarCoord.target, ENNReal.ofReal p.1 • f ((WithLp.toLp 2 ∘ ⇑MeasurableEquiv.finTwoArrow.symm) (↑polarCoord.symm p))
  refine lintegral_congr fun p => ?_
  --> p : ℝ × ℝ
  --> ⊢ ENNReal.ofReal p.1 * f (p.1 • dir p.2) = ENNReal.ofReal p.1 • f ((WithLp.toLp 2 ∘ ⇑MeasurableEquiv.finTwoArrow.symm) (↑polarCoord.symm p))
  congr 2
  --> ⊢ p.1 • dir p.2 = (WithLp.toLp 2 ∘ ⇑MeasurableEquiv.finTwoArrow.symm) (↑polarCoord.symm p)
  ext i
  --> i : Fin 2
  --> ⊢ (p.1 • dir p.2).ofLp i = ((WithLp.toLp 2 ∘ ⇑MeasurableEquiv.finTwoArrow.symm) (↑polarCoord.symm p)).ofLp i
  fin_cases i <;> simp [dir]

lemma cone_int (a b l : ℝ) (hl : 0 < l) :
    ∫⁻ p, ENNReal.ofReal (a * cos p.2 + b * sin p.2 - l * p.1) ∂polarM = ENNReal.ofReal (π / (4 * l) * (a ^ 2 + b ^ 2)) := by
  have h1 (c : ℝ) : ∫⁻ r in Ioi 0, ENNReal.ofReal (c - l * r) = ENNReal.ofReal (max c 0 ^ 2 / (2 * l)) := by
    have h0 : 0 ≤ max c 0 / l := by positivity
    rw [← Ioc_union_Ioi_eq_Ioi h0, lintegral_union measurableSet_Ioi Ioc_disjoint_Ioi_same,
      setLIntegral_eq_zero (s := Ioi _) measurableSet_Ioi (fun r hr => by
        --> r : ℝ;  hr : r ∈ Ioi (max c 0 / l)  ⊢ ENNReal.ofReal (c - l * r) = 0 r
        have := (div_lt_iff₀' hl).1 hr; simpa using (le_max_left c 0).trans this.le), add_zero]
    --> ⊢ ∫⁻ (a : ℝ) in Ioc 0 (max c 0 / l), ENNReal.ofReal (c - l * a) = ENNReal.ofReal (max c 0 ^ 2 / (2 * l))
    rcases le_total c 0 with h | h
    --> h : c ≤ 0
    · simp [h]
    --> h : 0 ≤ c
    rw [← ofReal_integral_eq_lintegral_ofReal (Continuous.integrableOn_Ioc (by fun_prop)), ← intervalIntegral.integral_of_le h0,
      intervalIntegral.integral_sub (by simp) (Continuous.intervalIntegrable (by fun_prop) _ _), intervalIntegral.integral_const_mul]
    --> ⊢ ENNReal.ofReal ((∫ (x : ℝ) in 0..max c 0 / l, c) - l * ∫ (x : ℝ) in 0..max c 0 / l, x) = …
    · congr 1; simp [h]; field_simp; /-> ⊢ c ^ 2 * (2 - 1) = c ^ 2 -/ ring
    --> ⊢ 0 ≤ᵐ[volume.restrict (Ioc 0 (max c 0 / l))] fun a => c - l * a
    · filter_upwards [ae_restrict_mem measurableSet_Ioc] with r hr
      --> r : ℝ;  hr : r ∈ Ioc 0 (max c 0 / l)  ⊢ 0 r ≤ c - l * r
      simpa [h] using (le_div_iff₀' hl).1 hr.2
  rw [polarM, lintegral_prod_symm _ (by fun_prop)]
  --> ⊢ ∫⁻ (y : ℝ) in Ioo (-π) π, ∫⁻ (x : ℝ) in Ioi 0, ENNReal.ofReal (a * cos (x, y).2 + b * sin (x, y).2 - l * (x, y).1) ∂volume = …
  simp only [h1]
  --> ⊢ ∫⁻ (y : ℝ) in Ioo (-π) π, ENNReal.ofReal (max (a * cos y + b * sin y) 0 ^ 2 / (2 * l)) ∂volume = …
  rw [← ofReal_integral_eq_lintegral_ofReal ((Continuous.integrableOn_Icc (by fun_prop)).mono_set Ioo_subset_Icc_self)
    (ae_of_all _ fun _ => by positivity), ← integral_Ioc_eq_integral_Ioo, ← intervalIntegral.integral_of_le (by linarith [pi_pos]),
    intervalIntegral.integral_div]
  --> ⊢ ENNReal.ofReal ((∫ (x : ℝ) in -π..π, max (a * cos x + b * sin x) 0 ^ 2) / (2 * l)) = …
  set f : ℝ → ℝ := fun x => max (a * cos x + b * sin x) 0 ^ 2 with hf
  --> ⊢ ENNReal.ofReal (intervalIntegral f (-π) π volume / (2 * l)) = ENNReal.ofReal (π / (4 * l) * (a ^ 2 + b ^ 2))
  have cf : Continuous f := by fun_prop
  have e1 : ∫ x in -π..0, f x = ∫ x in 0..π, f (x - π) := by simp
  have e2 (x : ℝ) : f (x - π) + f x = (a * cos x + b * sin x) ^ 2 := by
    simp only [hf, cos_sub_pi, sin_sub_pi]
    --> ⊢ max (a * -cos x + b * -sin x) 0 ^ 2 + max (a * cos x + b * sin x) 0 ^ 2 = (a * cos x + b * sin x) ^ 2
    rcases le_total (a * cos x + b * sin x) 0 with h | h
    --> h : a * cos x + b * sin x ≤ 0
    · rw [max_eq_right h, max_eq_left (by linarith)]; /-> ⊢ (a * -cos x + b * -sin x) ^ 2 + 0 ^ 2 = (a * cos x + b * sin x) ^ 2 -/ ring
    --> h : 0 ≤ a * cos x + b * sin x
    · rw [max_eq_left h, max_eq_right (by linarith)]; /-> ⊢ 0 ^ 2 + (a * cos x + b * sin x) ^ 2 = (a * cos x + b * sin x) ^ 2 -/ ring
  rw [← intervalIntegral.integral_add_adjacent_intervals (cf.intervalIntegrable _ 0) (cf.intervalIntegrable _ _), e1,
    ← intervalIntegral.integral_add (Continuous.intervalIntegrable (by fun_prop) _ _) (cf.intervalIntegrable _ _)]
  --> ⊢ ENNReal.ofReal ((∫ (x : ℝ) in 0..π, f (x - π) + f x) / (2 * l)) = …
  simp only [e2]
  --> ⊢ ENNReal.ofReal ((∫ (x : ℝ) in 0..π, (a * cos x + b * sin x) ^ 2) / (2 * l)) = …
  rw [ftc (f := fun x => (a ^ 2 + b ^ 2) / 2 * x + (a ^ 2 - b ^ 2) / 2 * (sin x * cos x) + a * b * (sin x * sin x)) _ (by fun_prop)]
  --> ⊢ ENNReal.ofReal (((a ^ 2 + b ^ 2) / 2 * π + (a ^ 2 - b ^ 2) / 2 * (sin π * cos π) + a * b * (sin π * sin π) - ((a ^ 2 + b ^ 2) / 2 * 0 + (a ^ 2 - b ^ 2) / 2 * (sin 0 * cos 0) + a * b * (sin 0 * sin 0))) / (2 * l)) = …
  · congr 1; simp; field_simp; /-> ⊢ (a ^ 2 + b ^ 2) * 4 = (a ^ 2 + b ^ 2) * 2 ^ 2 -/ ring
  --> ⊢ ∀ (y : ℝ), HasDerivAt (fun x => (a ^ 2 + b ^ 2) / 2 * x + (a ^ 2 - b ^ 2) / 2 * (sin x * cos x) + a * b * (sin x * sin x)) ((a * cos y + b * sin y) ^ 2) y
  · intro x
    --> x : ℝ  ⊢ HasDerivAt … ((a * cos x + b * sin x) ^ 2) x
    refine ((((hasDerivAt_id x).const_mul _).add (((hasDerivAt_sin x).mul (hasDerivAt_cos x)).const_mul _)).add
      (((hasDerivAt_sin x).mul (hasDerivAt_sin x)).const_mul _)).congr_deriv ?_
    --> ⊢ (a ^ 2 + b ^ 2) / 2 * 1 + (a ^ 2 - b ^ 2) / 2 * (cos x * cos x + sin x * -sin x) + a * b * (cos x * sin x + sin x * cos x) = (a * cos x + b * sin x) ^ 2
    linear_combination (-(a ^ 2 + b ^ 2) / 2) * sin_sq_add_cos_sq x

lemma gradSq_nonneg (ψ : Space → ℝ) (x : Space) : 0 ≤ gradSq ψ x := by unfold gradSq; /-> ⊢ 0 ≤ ∑ k, (fderiv ℝ ψ x) (EuclideanSpace.single k 1) ^ 2 -/ positivity

lemma gradSq_cont {ψ : Space → ℝ} (h : ContDiff ℝ 1 ψ) : Continuous (gradSq ψ) := by
  have := h.continuous_fderiv one_ne_zero
  --> this : Continuous (fderiv ℝ ψ)
  unfold gradSq; /-> ⊢ Continuous fun x => ∑ k, (fderiv ℝ ψ x) (EuclideanSpace.single k 1) ^ 2 -/ fun_prop

/-- The isoperimetric inequality, for the layer between two levels. -/
lemma slab {ψ : Space → ℝ} (h : ContDiff ℝ 1 ψ) (hc : HasCompactSupport ψ) {s t l : ℝ} (hs : 0 ≤ s) (hst : s < t) (hl : 0 < l) :
    ENNReal.ofReal ((t - s) * (2 * π)) * volume {x | t ≤ |ψ x|} ≤
      ∫⁻ z in {x | s < |ψ x| ∧ |ψ x| < t}, (ENNReal.ofReal l * volume {x | t ≤ |ψ x|} + ENNReal.ofReal (π / (4 * l) * gradSq ψ z)) := by
  have cψ := h.continuous
  --> cψ : Continuous ψ
  have cD := h.continuous_fderiv one_ne_zero
  --> cD : Continuous (fderiv ℝ ψ)
  set E := {x | t ≤ |ψ x|}
  --> ⊢ ENNReal.ofReal ((t - s) * (2 * π)) * volume E ≤ ∫⁻ (z : Space) in {x | s < |ψ x| ∧ |ψ x| < t}, ENNReal.ofReal l * volume E + …
  set S := {x | s < |ψ x| ∧ |ψ x| < t}
  --> ⊢ … ≤ ∫⁻ (z : Space) in S, …
  have mE : MeasurableSet E := measurableSet_le measurable_const (by fun_prop)
  have mS : MeasurableSet S := cψ.abs.measurable measurableSet_Ioo
  set k : Space → ℝ := S.indicator fun z => ψ z / |ψ z| with hk
  have mk : Measurable k := Measurable.indicator (by fun_prop) mS
  set I : Space → ℝ≥0∞ := E.indicator 1 with hI
  have mI : Measurable I := measurable_const.indicator mE
  set G : Space → ℝ → ℝ := fun z θ => k z * fderiv ℝ ψ z (EuclideanSpace.single 0 1) * cos θ +
    k z * fderiv ℝ ψ z (EuclideanSpace.single 1 1) * sin θ with hG
  calc _ ≤ ∫⁻ x, ∫⁻ p, I x * ENNReal.ofReal (G (x - p.1 • dir p.2) p.2) ∂polarM := by
        rw [← lintegral_indicator_const mE]
        --> ⊢ ∫⁻ (a : Space), E.indicator (fun x => ENNReal.ofReal ((t - s) * (2 * π))) a ∂volume ≤ …
        refine lintegral_mono fun x => indicator_apply_le' (fun hx => ?_) (fun _ => zero_le)
        --> x : Space;  hx : x ∈ E
        --> ⊢ ENNReal.ofReal ((t - s) * (2 * π)) ≤ ∫⁻ (p : ℝ × ℝ), I x * ENNReal.ofReal (G (x - p.1 • dir p.2) p.2) ∂polarM
        rw [polarM, lintegral_prod_symm _ (by simp only [hG]; fun_prop), ENNReal.ofReal_mul (by linarith),
          show 2 * π = π - -π by ring, ← volume_Ioo (a := -π), ← setLIntegral_const]
        --> ⊢ ∫⁻ (x : ℝ) in Ioo (-π) π, ENNReal.ofReal (t - s) ≤ ∫⁻ (y : ℝ) in Ioo (-π) π, ∫⁻ (x_1 : ℝ) in Ioi 0, I x * ENNReal.ofReal (G (x - (x_1, y).1 • dir (x_1, y).2) (x_1, y).2) ∂volume
        refine lintegral_mono fun θ => ?_
        --> θ : ℝ
        --> ⊢ ENNReal.ofReal (t - s) ≤ ∫⁻ (x_1 : ℝ) in Ioi 0, I x * ENNReal.ofReal (G (x - (x_1, θ).1 • dir (x_1, θ).2) (x_1, θ).2)
        simp only [hI, indicator_of_mem hx, Pi.one_apply, one_mul]
        --> ⊢ ENNReal.ofReal (t - s) ≤ ∫⁻ (x_1 : ℝ) in Ioi 0, ENNReal.ofReal (G (x - x_1 • dir θ) θ)
        obtain ⟨e, he, hx'⟩ : ∃ e : ℝ, (e = 1 ∨ e = -1) ∧ t ≤ e * ψ x := by
          rcases le_abs.1 (show t ≤ |ψ x| from hx) with h | h
          --> h : t ≤ ψ x
          exacts [⟨1, by simpa⟩, ⟨-1, by simpa⟩]
        obtain ⟨R, R0, hR⟩ := hc.exists_pos_le_norm
        --> R : ℝ;  R0 : 0 < R;  hR : ∀ (x : Space), R ≤ ‖x‖ → ψ x = 0
        have nd : ‖dir θ‖ = 1 := by simp [EuclideanSpace.norm_eq, dir]
        refine ray_bound (g := fun r => e * ψ (x - r • dir θ)) (g' := fun r => e * fderiv ℝ ψ (x - r • dir θ) (-((1 : ℝ) • dir θ)))
          (R := R + ‖x‖) (fun r => ?_) (by fun_prop) hst.le (by positivity) (by simpa) ?_ fun r h1 h2 => ?_
        --> r : ℝ
        --> ⊢ HasDerivAt (fun r => e * ψ (x - r • dir θ)) (e * (fderiv ℝ ψ (x - r • dir θ)) (-(1 • dir θ))) r
        · exact (((h.differentiable one_ne_zero) _).hasFDerivAt.comp_hasDerivAt r
            (((hasDerivAt_id r).smul_const (dir θ)).const_sub x)).const_mul e
        --> ⊢ e * ψ (x - (R + ‖x‖) • dir θ) ≤ s
        · rw [hR]; /-> ⊢ e * 0 ≤ s -/ simpa
          --> ⊢ R ≤ ‖x - (R + ‖x‖) • dir θ‖
          have := norm_sub_norm_le ((R + ‖x‖) • dir θ) x
          --> this : ‖(R + ‖x‖) • dir θ‖ - ‖x‖ ≤ ‖(R + ‖x‖) • dir θ - x‖
          rw [norm_smul, nd, norm_of_nonneg (by positivity), norm_sub_rev] at this
          --> this : (R + ‖x‖) * 1 - ‖x‖ ≤ ‖x - (R + ‖x‖) • dir θ‖
          linarith
        --> r : ℝ;  h1 : s < e * ψ (x - r • dir θ);  h2 : e * ψ (x - r • dir θ) < t
        --> ⊢ G (x - r • dir θ) θ = -(e * (fderiv ℝ ψ (x - r • dir θ)) (-(1 • dir θ)))
        · generalize x - r • dir θ = z at *
          --> z : Space;  h1 : s < e * ψ z;  h2 : e * ψ z < t  ⊢ G z θ = -(e * (fderiv ℝ ψ z) (-(1 • dir θ)))
          have : |ψ z| = e * ψ z := by rcases he with rfl | rfl <;> grind
          have e1 : k z = e := by
            rw [hk, indicator_of_mem (show z ∈ S from ⟨this ▸ h1, this ▸ h2⟩), this, div_eq_iff (by linarith)]
            --> ⊢ ψ z = e * (e * ψ z)
            rcases he with rfl | rfl <;> ring
          simp [hG, e1, dir]; /-> ⊢ e * (fderiv ℝ ψ z) (EuclideanSpace.single 0 1) * cos θ + e * (fderiv ℝ ψ z) (EuclideanSpace.single 1 1) * sin θ = -(e * (-(sin θ * (fderiv ℝ ψ z) (EuclideanSpace.single 1 1)) + -(cos θ * (fderiv ℝ ψ z) (EuclideanSpace.single 0 1)))) -/ ring
    _ = ∫⁻ z, ∫⁻ p, I (z + p.1 • dir p.2) * ENNReal.ofReal (G z p.2) ∂polarM := by
        rw [lintegral_lintegral_swap (by simp only [hG]; fun_prop), lintegral_lintegral_swap (μ := volume) (by simp only [hG]; /-> ⊢ AEMeasurable (Function.uncurry fun z p => I (z + p.1 • dir p.2) * ENNReal.ofReal (k z * (fderiv ℝ ψ z) (EuclideanSpace.single 0 1) * cos p.2 + k z * (fderiv ℝ ψ z) (EuclideanSpace.single 1 1) * sin p.2)) (volume.prod polarM) -/ fun_prop)]
        --> ⊢ ∫⁻ (y : ℝ × ℝ), ∫⁻ (x : Space), I x * ENNReal.ofReal (G (x - y.1 • dir y.2) y.2) ∂polarM = ∫⁻ (y : ℝ × ℝ), ∫⁻ (x : Space), I (x + y.1 • dir y.2) * ENNReal.ofReal (G x y.2) ∂polarM
        refine lintegral_congr fun p => ?_
        --> p : ℝ × ℝ
        --> ⊢ ∫⁻ (x : Space), I x * ENNReal.ofReal (G (x - p.1 • dir p.2) p.2) = ∫⁻ (x : Space), I (x + p.1 • dir p.2) * ENNReal.ofReal (G x p.2)
        rw [← lintegral_add_right_eq_self _ (p.1 • dir p.2)]; /-> ⊢ ∫⁻ (x : Space), I (x + p.1 • dir p.2) * ENNReal.ofReal (G (x + p.1 • dir p.2 - p.1 • dir p.2) p.2) ∂volume = … -/ simp
    _ ≤ _ := by
        rw [← lintegral_indicator mS]
        --> ⊢ … ≤ ∫⁻ (a : Space), S.indicator (fun z => …) a ∂volume
        refine lintegral_mono fun z => ?_
        --> z : Space  ⊢ … ≤ S.indicator … z
        by_cases hz : z ∈ S
        swap
        --> hz : z ∉ S
        · simp [hG, hk, hz]
        --> hz : z ∈ S
        have k2 : k z ^ 2 = 1 := by
          rw [hk, indicator_of_mem hz, div_pow, ← sq_abs, div_self (pow_pos (hs.trans_lt hz.1) 2).ne']
        calc _ ≤ ∫⁻ p, (ENNReal.ofReal l * (ENNReal.ofReal p.1 * I (z + p.1 • dir p.2)) + ENNReal.ofReal (G z p.2 - l * p.1)) ∂polarM := by
              refine lintegral_mono fun p => ?_
              --> p : ℝ × ℝ
              --> ⊢ I (z + p.1 • dir p.2) * ENNReal.ofReal (G z p.2) ≤ ENNReal.ofReal l * (ENNReal.ofReal p.1 * I (z + p.1 • dir p.2)) + ENNReal.ofReal (G z p.2 - l * p.1)
              by_cases hp : z + p.1 • dir p.2 ∈ E
              --> hp : z + p.1 • dir p.2 ∈ E
              · simp only [hI, indicator_of_mem hp, Pi.one_apply, one_mul, mul_one, ← ENNReal.ofReal_mul hl.le]
                --> ⊢ ENNReal.ofReal (G z p.2) ≤ ENNReal.ofReal (l * p.1) + ENNReal.ofReal (G z p.2 - l * p.1)
                exact le_trans (by simp) ENNReal.ofReal_add_le
              --> hp : z + p.1 • dir p.2 ∉ E
              · simp [hI, hp]
          _ = _ := by
              rw [lintegral_add_left (by fun_prop), lintegral_const_mul _ (by fun_prop), polar_int (fun x => I (z + x)) (by fun_prop),
                lintegral_add_left_eq_self, lintegral_indicator_one mE, cone_int _ _ _ hl, indicator_of_mem hz]
              --> ⊢ ENNReal.ofReal l * volume E + ENNReal.ofReal (π / (4 * l) * ((k z * (fderiv ℝ ψ z) (EuclideanSpace.single 0 1)) ^ 2 + (k z * (fderiv ℝ ψ z) (EuclideanSpace.single 1 1)) ^ 2)) = …
              simp [gradSq, mul_pow, k2]

/-- The decreasing rearrangement. -/
lemma quantile {f : Space → ℝ} (cf : Continuous f) (hc : HasCompactSupport f) (f0 : ∀ x, 0 ≤ f x) :
    ∃ (U : ℝ → ℝ) (Y : ℝ), Antitone U ∧ (∀ y, 0 ≤ U y) ∧ 0 < Y ∧ (∀ y, Y ≤ y → U y = 0) ∧
      (∀ y, volume {x | U y < f x} ≤ ENNReal.ofReal y) ∧ (∀ y, 0 < U y → ENNReal.ofReal y ≤ volume {x | U y ≤ f x}) ∧
      ∀ q : ℝ, 0 < q → ∫ y in 0..Y, U y ^ q = ∫ x, f x ^ q := by
  obtain ⟨B, hB⟩ := cf.bounded_above_of_compact_support hc
  --> B : ℝ;  hB : ∀ (x : Space), ‖f x‖ ≤ B
  have fin (t : ℝ) (ht : 0 ≤ t) : volume {x | t < f x} ≠ ⊤ :=
    ne_top_of_le_ne_top hc.measure_ne_top (measure_mono fun x hx => subset_tsupport _ (ht.trans_lt hx).ne')
  set T : ℝ → Set ℝ := fun y => {t | 0 ≤ t ∧ volume {x | t < f x} ≤ ENNReal.ofReal y}
  have ne (y) : (T y).Nonempty := ⟨B, (norm_nonneg _).trans (hB 0), by
    --> y : ℝ  ⊢ volume {x | B < f x} ≤ ENNReal.ofReal y
    simp [fun x => not_lt.2 ((le_abs_self _).trans (hB x))]⟩
  set U := fun y => sInf (T y)
  have U0 (y) : 0 ≤ U y := le_csInf (ne y) fun _ h => h.1
  have up (y) : volume {x | U y < f x} ≤ ENNReal.ofReal y := by
    obtain ⟨u, hu, lim, mem⟩ := exists_seq_tendsto_sInf (ne y) ⟨0, fun _ h => h.1⟩
    --> u : ℕ → ℝ;  hu : Antitone u;  lim : Tendsto u atTop (𝓝 (sInf (T y)));  mem : ∀ (n : ℕ), u n ∈ T y
    calc _ ≤ volume (⋃ n, {x | u n < f x}) := measure_mono fun x hx => mem_iUnion.2 (lim.eventually_lt_const hx).exists
      _ ≤ _ := by
        rw [Monotone.measure_iUnion (s := fun n => {x | u n < f x}) fun m n h x hx => (hu h).trans_lt hx]
        --> ⊢ ⨆ i, volume {x | u i < f x} ≤ ENNReal.ofReal y
        exact iSup_le fun n => (mem n).2
  have key (y t) (ht : 0 ≤ t) : U y ≤ t ↔ volume {x | t < f x} ≤ ENNReal.ofReal y :=
    ⟨fun h => (measure_mono fun x hx => h.trans_lt hx).trans (up y), fun h => csInf_le ⟨0, fun _ h => h.1⟩ ⟨ht, h⟩⟩
  have anti : Antitone U := fun a b h => (key _ _ (U0 _)).2 ((up a).trans (ENNReal.ofReal_le_ofReal h))
  set Y := (volume {x | 0 < f x}).toReal + 1 with hY
  have Y0 : 0 < Y := by positivity
  have van (y) (hy : Y ≤ y) : U y = 0 := le_antisymm ((key _ _ le_rfl).2
    ((ENNReal.le_ofReal_iff_toReal_le (fin 0 le_rfl) (by linarith)).2 (by linarith))) (U0 _)
  refine ⟨U, Y, anti, U0, Y0, van, up, fun y hy => ?_, fun q hq => ?_⟩
  --> y : ℝ;  hy : 0 < U y  ⊢ ENNReal.ofReal y ≤ volume {x | U y ≤ f x}
  · obtain ⟨u, hu, mem, lim⟩ := exists_seq_strictMono_tendsto' hy
    --> u : ℕ → ℝ;  hu : StrictMono u;  mem : ∀ (n : ℕ), u n ∈ Ioo 0 (U y);  lim : Tendsto u atTop (𝓝 (U y))
    calc _ ≤ volume (⋂ n, {x | u n < f x}) := by
          rw [Antitone.measure_iInter (s := fun n => {x | u n < f x}) (fun m n h x hx => (hu.monotone h).trans_lt hx)
            (fun n => (measurableSet_lt measurable_const cf.measurable).nullMeasurableSet) ⟨0, fin _ (mem 0).1.le⟩]
          --> ⊢ ENNReal.ofReal y ≤ ⨅ i, volume {x | u i < f x}
          exact le_iInf fun n => le_of_not_ge fun h => not_le.2 (mem n).2 ((key _ _ (mem n).1.le).2 h)
      _ ≤ _ := measure_mono fun x hx => le_of_tendsto' lim fun n => le_of_lt (mem_iInter.1 hx n)
  --> q : ℝ;  hq : 0 < q
  · have mU := anti.measurable
    --> mU : Measurable U
    rw [intervalIntegral.integral_of_le Y0.le, integral_eq_lintegral_of_nonneg_ae (ae_of_all _ fun y => rpow_nonneg (U0 y) _)
      (mU.pow_const q).aestronglyMeasurable, integral_eq_lintegral_of_nonneg_ae (ae_of_all _ fun y => rpow_nonneg (f0 y) _)
      (cf.measurable.pow_const q).aestronglyMeasurable, lintegral_rpow_eq_lintegral_meas_lt_mul _ (ae_of_all _ U0) mU.aemeasurable hq,
      lintegral_rpow_eq_lintegral_meas_lt_mul _ (ae_of_all _ f0) cf.aemeasurable hq]
    --> ⊢ (ENNReal.ofReal q * ∫⁻ (t : ℝ) in Ioi 0, (volume.restrict (Ioc 0 Y)) {a | t < U a} * ENNReal.ofReal (t ^ (q - 1))).toReal = (ENNReal.ofReal q * ∫⁻ (t : ℝ) in Ioi 0, volume {a | t < f a} * ENNReal.ofReal (t ^ (q - 1))).toReal
    congr 2
    --> ⊢ ∫⁻ (t : ℝ) in Ioi 0, (volume.restrict (Ioc 0 Y)) {a | t < U a} * ENNReal.ofReal (t ^ (q - 1)) = ∫⁻ (t : ℝ) in Ioi 0, volume {a | t < f a} * ENNReal.ofReal (t ^ (q - 1))
    refine setLIntegral_congr_fun measurableSet_Ioi fun t (ht : 0 < t) => ?_
    --> t : ℝ;  ht : 0 < t
    --> ⊢ (volume.restrict (Ioc 0 Y)) {a | t < U a} * ENNReal.ofReal (t ^ (q - 1)) = volume {a | t < f a} * ENNReal.ofReal (t ^ (q - 1))
    congr 1
    --> ⊢ (volume.restrict (Ioc 0 Y)) {a | t < U a} = volume {a | t < f a}
    have k2 (y) (hy : 0 < y) : t < U y ↔ y < (volume {x | t < f x}).toReal := by
      rw [← not_le, key _ _ ht.le, not_le, ENNReal.ofReal_lt_iff_lt_toReal hy.le (fin _ ht.le)]
    have : {y | t < U y} ∩ Ioc 0 Y = Ioo 0 (volume {x | t < f x}).toReal := by
      ext y
      --> y : ℝ  ⊢ y ∈ {y | t < U y} ∩ Ioc 0 Y ↔ y ∈ Ioo 0 (volume {x | t < f x}).toReal
      exact ⟨fun h => ⟨h.2.1, (k2 y h.2.1).1 h.1⟩, fun h => ⟨(k2 y h.1).2 h.2, h.1, le_of_not_ge fun g => by
        --> h : y ∈ Ioo 0 (volume {x | t < f x}).toReal;  g : Y ≤ y  ⊢ False
        linarith [van y g, (k2 y h.1).2 h.2]⟩⟩
    rw [Measure.restrict_apply' measurableSet_Ioc, this, volume_Ioo, sub_zero, ENNReal.ofReal_toReal (fin _ ht.le)]

lemma shift_le {k : ℝ → ℝ} (hk : Monotone k) (Y : ℝ) {h : ℝ} (h0 : 0 ≤ h) :
    (∫ y in 0..Y, k (y + h)) - ∫ y in 0..Y, k y ≤ h * (k (Y + h) - k 0) := by
  have i (a b) : IntervalIntegrable k volume a b := hk.intervalIntegrable
  have a := intervalIntegral.integral_mono_on h0 intervalIntegrable_const (i 0 h) fun x hx => hk hx.1
  --> a : ∫ (u : ℝ) in 0..h, k 0 ≤ ∫ (u : ℝ) in 0..h, k u
  have b := intervalIntegral.integral_mono_on (by linarith) (i Y (Y + h)) intervalIntegrable_const fun x hx => hk hx.2
  --> b : ∫ (u : ℝ) in Y..Y + h, k u ≤ ∫ (u : ℝ) in Y..Y + h, k (Y + h)
  have c := intervalIntegral.integral_add_adjacent_intervals (i 0 h) (i h (Y + h))
  --> c : (∫ (x : ℝ) in 0..h, k x) + ∫ (x : ℝ) in h..Y + h, k x = ∫ (x : ℝ) in 0..Y + h, k x
  have d := intervalIntegral.integral_add_adjacent_intervals (i 0 Y) (i Y (Y + h))
  --> d : (∫ (x : ℝ) in 0..Y, k x) + ∫ (x : ℝ) in Y..Y + h, k x = ∫ (x : ℝ) in 0..Y + h, k x
  simp at a b ⊢
  --> a : h * k 0 ≤ ∫ (u : ℝ) in 0..h, k u;  b : ∫ (u : ℝ) in Y..Y + h, k u ≤ h * k (Y + h)
  --> ⊢ ∫ (x : ℝ) in h..Y + h, k x ≤ h * (k (Y + h) - k 0) + ∫ (x : ℝ) in 0..Y, k x
  linarith

theorem claim_of_radial {P : ℝ} (hσ : 0 < exponent) (P0 : 0 ≤ P) (H : RadialClaim exponent P) : Claim P := by
  intro ψ hψ hc
  --> ψ : Space → ℝ;  hψ : ContDiff ℝ (↑⊤) ψ;  hc : HasCompactSupport ψ
  --> ⊢ P * ∫ (x : Space), (ψ x ^ 2) ^ (exponent + 1) ≤ (exponent + 1) * (∫ (x : Space), gradSq ψ x) ^ exponent * ∫ (x : Space), ψ x ^ 2
  generalize exponent = σ at *
  --> σ : ℝ;  hσ : 0 < σ;  H : RadialClaim σ P
  --> ⊢ P * ∫ (x : Space), (ψ x ^ 2) ^ (σ + 1) ≤ (σ + 1) * (∫ (x : Space), gradSq ψ x) ^ σ * ∫ (x : Space), ψ x ^ 2
  have h1 : ContDiff ℝ 1 ψ := hψ.of_le (by simp)
  have cf := h1.continuous.abs
  --> cf : Continuous fun x => |ψ x|
  obtain ⟨U, Y, anti, U0, Y0, van, up, lo, eqm⟩ := quantile cf (hc.comp_left abs_zero) fun x => abs_nonneg _
  --> U : ℝ → ℝ;  Y : ℝ;  anti : Antitone U;  U0 : ∀ (y : ℝ), 0 ≤ U y;  Y0 : 0 < Y
  --> van : ∀ (y : ℝ), Y ≤ y → U y = 0;  up : ∀ (y : ℝ), volume {x | U y < |ψ x|} ≤ ENNReal.ofReal y
  --> lo : ∀ (y : ℝ), 0 < U y → ENNReal.ofReal y ≤ volume {x | U y ≤ |ψ x|}
  --> eqm : ∀ (q : ℝ), 0 < q → ∫ (y : ℝ) in 0..Y, U y ^ q = ∫ (x : Space), |ψ x| ^ q
  have iG : Integrable (gradSq ψ) := (gradSq_cont h1).integrable_of_hasCompactSupport
    ((hc.fderiv ℝ).comp_left (g := fun D : Space →L[ℝ] ℝ => ∑ k, D (EuclideanSpace.single k 1) ^ 2) (by simp))
  set K := ∫ x, gradSq ψ x
  --> ⊢ P * ∫ (x : Space), (ψ x ^ 2) ^ (σ + 1) ≤ (σ + 1) * K ^ σ * ∫ (x : Space), ψ x ^ 2
  set k := fun y => ∫ x in {x | U y < |ψ x|}, gradSq ψ x with hk
  have k0 (y) : 0 ≤ k y := integral_nonneg (gradSq_nonneg ψ)
  have kK (y) : k y ≤ K := setIntegral_le_integral iG (ae_of_all _ (gradSq_nonneg ψ))
  have mono : Monotone k := fun a b h => setIntegral_mono_set iG.integrableOn (ae_of_all _ (gradSq_nonneg ψ))
    (ae_of_all _ fun x hx => (anti h).trans_lt hx)
  have key (a b) (a0 : 0 < a) (ab : a ≤ b) : 4 * π * a * (U a - U b) ^ 2 ≤ (b - a) * (k b - k a) := by
    rcases (anti ab).eq_or_lt with e | lt
    --> e : U b = U a
    · rw [e]; /-> ⊢ 4 * π * a * (U a - U a) ^ 2 ≤ (b - a) * (k b - k a) -/ nlinarith [mono ab]
    --> lt : U b < U a
    have ba : 0 < b - a := sub_pos.2 (anti.reflect_lt lt)
    have D0 := sub_pos.2 lt
    --> D0 : 0 < U a - U b
    set l := π * (U a - U b) / (b - a) with hl
    have l0 : 0 < l := by positivity
    have sl := slab h1 hc (U0 b) lt l0
    --> sl : ENNReal.ofReal ((U a - U b) * (2 * π)) * volume {x | U a ≤ |ψ x|} ≤ ∫⁻ (z : Space) in {x | U b < |ψ x| ∧ |ψ x| < U a}, ENNReal.ofReal l * volume {x | U a ≤ |ψ x|} + ENNReal.ofReal (π / (4 * l) * gradSq ψ z)
    have lo := lo a ((U0 b).trans_lt lt)
    --> lo : ENNReal.ofReal a ≤ volume {x | U a ≤ |ψ x|}
    have up := up b
    --> up : volume {x | U b < |ψ x|} ≤ ENNReal.ofReal b
    set E := {x | U a ≤ |ψ x|}
    set S := {x | U b < |ψ x| ∧ |ψ x| < U a}
    have mS : MeasurableSet S := cf.measurable measurableSet_Ioo
    have un : volume E + volume S ≤ ENNReal.ofReal b := by
      rw [← measure_union (s₁ := E) (s₂ := S) (disjoint_left.2 fun x h g => not_lt.2 h g.2) mS]
      --> ⊢ volume (E ∪ S) ≤ ENNReal.ofReal b
      exact (measure_mono (union_subset (fun x hx => lt.trans_le hx) fun x hx => hx.1)).trans up
    obtain ⟨fE, fS⟩ := ENNReal.add_ne_top.1 (ne_top_of_le_ne_top ENNReal.ofReal_ne_top un)
    --> fE : volume E ≠ ∞;  fS : volume S ≠ ∞
    have kS : k a + ∫ x in S, gradSq ψ x ≤ k b := by
      rw [← setIntegral_union (s := {x | U a < |ψ x|}) (t := S) (disjoint_left.2 fun x h g => lt_asymm h g.2) mS iG.integrableOn iG.integrableOn]
      --> ⊢ ∫ (x : Space) in {x | U a < |ψ x|} ∪ S, gradSq ψ x ∂volume ≤ k b
      exact setIntegral_mono_set iG.integrableOn (ae_of_all _ (gradSq_nonneg ψ))
        (ae_of_all _ (union_subset (fun x hx => lt.trans hx) fun x hx => hx.1))
    rw [lintegral_add_left measurable_const, setLIntegral_const, ← ofReal_integral_eq_lintegral_ofReal (iG.integrableOn.const_mul _)
      (ae_of_all _ fun x => mul_nonneg (by positivity) (gradSq_nonneg ψ x)), integral_const_mul] at sl
    --> sl : … ≤ ENNReal.ofReal l * volume E * volume S + ENNReal.ofReal (π / (4 * l) * ∫ (a : Space) in S, gradSq ψ a)
    have I0 : 0 ≤ ∫ x in S, gradSq ψ x := integral_nonneg (gradSq_nonneg ψ)
    generalize ∫ x in S, gradSq ψ x = I at *
    --> I : ℝ;  sl : … ≤ … + ENNReal.ofReal (π / (4 * l) * I);  kS : k a + I ≤ k b;  I0 : 0 ≤ I
    replace sl := ENNReal.toReal_mono (by finiteness) sl
    --> sl : (… * volume E).toReal ≤ (… + ENNReal.ofReal (π / (4 * l) * I)).toReal
    rw [ENNReal.toReal_add (by finiteness) (by finiteness)] at sl
    --> sl : … ≤ (ENNReal.ofReal l * volume E * volume S).toReal + (ENNReal.ofReal (π / (4 * l) * I)).toReal
    simp (disch := positivity) only [ENNReal.toReal_mul, ENNReal.toReal_ofReal] at sl
    --> sl : (U a - U b) * (2 * π) * (volume E).toReal ≤ l * (volume E).toReal * (volume S).toReal + π / (4 * l) * I
    replace un := ENNReal.toReal_le_of_le_ofReal (by linarith) un
    --> un : (volume E + volume S).toReal ≤ b
    rw [ENNReal.toReal_add fE fS] at un
    --> un : (volume E).toReal + (volume S).toReal ≤ b
    rw [ENNReal.ofReal_le_iff_le_toReal fE] at lo
    --> lo : a ≤ (volume E).toReal
    generalize (volume E).toReal = e at *
    --> e : ℝ;  lo : a ≤ e;  sl : (U a - U b) * (2 * π) * e ≤ l * e * (volume S).toReal + π / (4 * l) * I
    --> un : e + (volume S).toReal ≤ b
    have e1 : l * (b - a) = π * (U a - U b) := by rw [hl]; /-> ⊢ π * (U a - U b) / (b - a) * (b - a) = π * (U a - U b) -/ field_simp
    have e2 : l * e * (volume S).toReal ≤ l * e * (b - a) := by gcongr <;> nlinarith
    have e3 : π * (U a - U b) * a ≤ π / (4 * l) * (k b - k a) :=
      calc _ ≤ π * (U a - U b) * e := by gcongr
        _ ≤ π / (4 * l) * I := by nlinarith
        _ ≤ _ := by gcongr; /-> ⊢ I ≤ k b - k a -/ linarith
    rw [hl] at e3; field_simp at e3; /-> e3 : π * (U a - U b) ^ 2 * a * 4 ≤ (b - a) * (k b - k a) -/ linarith
  have cU (a) (a0 : 0 < a) : ContinuousAt U a := by
    have c : ContinuousAt (fun y => √(|y - a| * K / (4 * π * min a y))) a := by
      fun_prop (disch := simp [a0.ne'])
    rw [ContinuousAt, tendsto_iff_norm_sub_tendsto_zero]
    --> ⊢ Tendsto (fun e => ‖U e - U a‖) (𝓝 a) (𝓝 0)
    refine squeeze_zero' (.of_forall fun _ => norm_nonneg _) ?_ (by simpa only [ContinuousAt, sub_self, abs_zero, zero_mul, zero_div, sqrt_zero] using c)
    --> ⊢ ∀ᶠ (t : ℝ) in 𝓝 a, ‖U t - U a‖ ≤ √(|t - a| * K / (4 * π * min a t))
    filter_upwards [lt_mem_nhds a0] with y hy
    --> y : ℝ;  hy : 0 < y  ⊢ ‖U y - U a‖ ≤ √(|y - a| * K / (4 * π * min a y))
    refine abs_le_sqrt ((le_div_iff₀' (by positivity)).2 ?_)
    --> ⊢ 4 * π * min a y * (U y - U a) ^ 2 ≤ |y - a| * K
    rcases le_total a y with h | h
    --> h : a ≤ y
    · rw [min_eq_left h, abs_of_nonneg (by linarith)]; /-> ⊢ 4 * π * a * (U y - U a) ^ 2 ≤ (y - a) * K -/ nlinarith [key a y a0 h, k0 a, kK y]
    --> h : y ≤ a
    · rw [min_eq_right h, abs_of_nonpos (by linarith)]; /-> ⊢ 4 * π * y * (U y - U a) ^ 2 ≤ -(y - a) * K -/ nlinarith [key y a hy h, k0 y, kK a]
  have pw (x : ℝ) : (x ^ 2) ^ (σ + 1) = |x| ^ (2 * (σ + 1)) := by rw [rpow_mul (abs_nonneg x)]; /-> ⊢ (x ^ 2) ^ (σ + 1) = (|x| ^ 2) ^ (σ + 1) -/ simp
  have aN : Antitone fun y => (U y ^ 2) ^ (σ + 1) := fun a b h => by have := anti h; have := U0 b; dsimp only; /-> a b : ℝ;  h : a ≤ b;  this✝ : U b ≤ U a;  this : 0 ≤ U b  ⊢ (U b ^ 2) ^ (σ + 1) ≤ (U a ^ 2) ^ (σ + 1) -/ gcongr
  have aM : Antitone fun y => U y ^ 2 := fun a b h => pow_le_pow_left₀ (U0 b) (anti h) 2
  have eN : ∫ y in 0..Y, (U y ^ 2) ^ (σ + 1) = ∫ x, (ψ x ^ 2) ^ (σ + 1) := by
    simp only [pw, abs_of_nonneg (U0 _)]; /-> ⊢ ∫ (y : ℝ) in 0..Y, U y ^ (2 * (σ + 1)) = ∫ (x : Space), |ψ x| ^ (2 * (σ + 1)) -/ exact eqm _ (by positivity)
  have eM : ∫ y in 0..Y, U y ^ 2 = ∫ x, ψ x ^ 2 := by simpa using eqm 2 two_pos
  have main (h : ℝ) (h0 : 0 < h) : P * ((∫ x, (ψ x ^ 2) ^ (σ + 1)) - (h + h) * (U 0 ^ 2) ^ (σ + 1)) ≤ (σ + 1) * K ^ σ * ∫ x, ψ x ^ 2 := by
    set V := fun y => U (max y 0 + h) with hV
    have cV : Continuous V := continuous_iff_continuousAt.2 fun y => (cU _ (by positivity)).comp (by fun_prop)
    have aV : Antitone V := fun a b h => anti (by gcongr)
    set W := fun y => ((∫ x in 0..y + h, V x) - ∫ x in 0..y, V x) / h with hW
    have dW (y) : HasDerivAt W ((V (y + h) - V y) / h) y :=
      (((prim_deriv cV 0 (y + h)).comp_add_const y h).sub (prim_deriv cV 0 y)).div_const h
    have cW := cont_of_deriv dW
    --> cW : Continuous W
    have bW (y) : V (y + h) ≤ W y ∧ W y ≤ V y := by
      have a := intervalIntegral.integral_mono_on (μ := volume) (by linarith) intervalIntegrable_const (cV.intervalIntegrable y (y + h)) fun x hx => aV hx.2
      --> a : ∫ (u : ℝ) in y..y + h, V (y + h) ≤ ∫ (u : ℝ) in y..y + h, V u
      have b := intervalIntegral.integral_mono_on (μ := volume) (by linarith) (cV.intervalIntegrable y (y + h)) intervalIntegrable_const fun x hx => aV hx.1
      --> b : ∫ (u : ℝ) in y..y + h, V u ≤ ∫ (u : ℝ) in y..y + h, V y
      simp only [hW, intervalIntegral.integral_interval_sub_left (cV.intervalIntegrable _ _) (cV.intervalIntegrable _ _), le_div_iff₀' h0, div_le_iff₀' h0]
      --> ⊢ h * V (y + h) ≤ ∫ (x : ℝ) in y..y + h, V x ∧ ∫ (x : ℝ) in y..y + h, V x ≤ h * V y
      exact ⟨by simpa using a, by simpa using b⟩
    have W0 (y) : 0 ≤ W y := (U0 _).trans (bW y).1
    have eV (y) (hy : 0 ≤ y) : V y = U (y + h) := by simp [hV, hy]
    refine le_trans ?_ ((H W _ Y dW (by fun_prop) W0 Y0 fun y hy => le_antisymm
      ((bW y).2.trans (van _ (by linarith [le_max_left y 0])).le) (W0 y)).trans ?_)
    --> ⊢ … ≤ P * ∫ (y : ℝ) in 0..Y, (W y ^ 2) ^ (σ + 1)
    · gcongr
      --> ⊢ (∫ (x : Space), (ψ x ^ 2) ^ (σ + 1)) - (h + h) * (U 0 ^ 2) ^ (σ + 1) ≤ ∫ (y : ℝ) in 0..Y, (W y ^ 2) ^ (σ + 1)
      have a := shift_le aN.neg Y (h := h + h) (by positivity)
      --> a : (∫ (y : ℝ) in 0..Y, -(U (y + (h + h)) ^ 2) ^ (σ + 1)) - ∫ (y : ℝ) in 0..Y, -(U y ^ 2) ^ (σ + 1) ≤ (h + h) * (-(U (Y + (h + h)) ^ 2) ^ (σ + 1) - -(U 0 ^ 2) ^ (σ + 1))
      have b : ∫ y in 0..Y, (U (y + (h + h)) ^ 2) ^ (σ + 1) ≤ ∫ y in 0..Y, (W y ^ 2) ^ (σ + 1) :=
        intervalIntegral.integral_mono_on Y0.le (Antitone.intervalIntegrable fun a b h => aN (by linarith))
          (((cW.pow 2).rpow_const fun _ => .inr (by positivity)).intervalIntegrable _ _) fun y hy => by
            --> y : ℝ;  hy : y ∈ Icc 0 Y  ⊢ (U (y + (h + h)) ^ 2) ^ (σ + 1) ≤ (W y ^ 2) ^ (σ + 1)
            gcongr
            --> ⊢ 0 ≤ U (y + (h + h))
            · exact U0 _
            --> ⊢ U (y + (h + h)) ≤ W y
            · rw [← add_assoc, ← eV _ (by linarith [hy.1])]; /-> ⊢ V (y + h) ≤ W y -/ exact (bW y).1
      simp only [intervalIntegral.integral_neg] at a
      --> a : (-∫ (x : ℝ) in 0..Y, (U (x + (h + h)) ^ 2) ^ (σ + 1)) - -∫ (x : ℝ) in 0..Y, (U x ^ 2) ^ (σ + 1) ≤ …
      have : 0 ≤ (h + h) * (U (Y + (h + h)) ^ 2) ^ (σ + 1) := by positivity
      linarith
    --> ⊢ (σ + 1) * (4 * π * ∫ (y : ℝ) in 0..Y, y * ((V (y + h) - V y) / h) ^ 2) ^ σ * ∫ (y : ℝ) in 0..Y, W y ^ 2 ≤ …
    · have K0 := (k0 0).trans (kK 0)
      --> K0 : 0 ≤ K
      have n1 : 0 ≤ ∫ y in 0..Y, W y ^ 2 := intervalIntegral.integral_nonneg Y0.le fun _ _ => sq_nonneg _
      have n2 : 0 ≤ ∫ y in 0..Y, y * ((V (y + h) - V y) / h) ^ 2 := intervalIntegral.integral_nonneg Y0.le fun _ h => mul_nonneg h.1 (sq_nonneg _)
      gcongr
      --> ⊢ 4 * π * ∫ (y : ℝ) in 0..Y, y * ((V (y + h) - V y) / h) ^ 2 ≤ K
      · have m1 : Monotone fun y => k (y + h) := fun a b h => mono (by linarith)
        have m2 : Monotone fun y => k (y + h + h) := fun a b h => mono (by linarith)
        rw [← intervalIntegral.integral_const_mul]
        --> ⊢ ∫ (x : ℝ) in 0..Y, 4 * π * (x * ((V (x + h) - V x) / h) ^ 2) ≤ K
        calc _ ≤ ∫ y in 0..Y, (k (y + h + h) - k (y + h)) / h :=
              intervalIntegral.integral_mono_on Y0.le (Continuous.intervalIntegrable (by fun_prop) _ _)
                ((m2.intervalIntegrable.sub m1.intervalIntegrable).div_const h) fun y hy => by
                --> y : ℝ;  hy : y ∈ Icc 0 Y
                --> ⊢ 4 * π * (y * ((V (y + h) - V y) / h) ^ 2) ≤ (k (y + h + h) - k (y + h)) / h
                have := key (y + h) (y + h + h) (by linarith [hy.1]) (by linarith)
                --> this : 4 * π * (y + h) * (U (y + h) - U (y + h + h)) ^ 2 ≤ (y + h + h - (y + h)) * (k (y + h + h) - k (y + h))
                have p : 0 ≤ 4 * π * h * (U (y + h) - U (y + h + h)) ^ 2 := by positivity
                rw [eV _ hy.1, eV _ (by linarith [hy.1])]; field_simp; /-> ⊢ 4 * π * y * (U (y + h + h) - U (y + h)) ^ 2 ≤ h * (k (y + h + h) - k (y + h)) -/ linarith
          _ ≤ _ := by
              rw [intervalIntegral.integral_div, intervalIntegral.integral_sub m2.intervalIntegrable m1.intervalIntegrable, div_le_iff₀' h0]
              --> ⊢ (∫ (x : ℝ) in 0..Y, k (x + h + h)) - ∫ (x : ℝ) in 0..Y, k (x + h) ≤ h * K
              exact (shift_le m1 Y h0.le).trans (by gcongr; /-> ⊢ k (Y + h + h) - k (0 + h) ≤ K -/ linarith [kK (Y + h + h), k0 (0 + h)])
      --> ⊢ ∫ (y : ℝ) in 0..Y, W y ^ 2 ≤ ∫ (x : Space), ψ x ^ 2
      · rw [← eM]
        --> ⊢ ∫ (y : ℝ) in 0..Y, W y ^ 2 ≤ ∫ (y : ℝ) in 0..Y, U y ^ 2
        exact intervalIntegral.integral_mono_on Y0.le ((cW.pow 2).intervalIntegrable _ _) aM.intervalIntegrable fun y hy =>
          pow_le_pow_left₀ (W0 y) ((bW y).2.trans (anti (by linarith [le_max_left y 0]))) 2
  have c : Continuous fun h : ℝ => P * ((∫ x, (ψ x ^ 2) ^ (σ + 1)) - (h + h) * (U 0 ^ 2) ^ (σ + 1)) := by fun_prop
  simpa using le_of_tendsto ((c.tendsto 0).mono_left (nhdsWithin_le_nhds (s := Ioi 0))) (eventually_nhdsWithin_of_forall main)

lemma radial_int (f : ℝ → ℝ) {Y : ℝ} (Y0 : 0 ≤ Y) (van : ∀ y, Y ≤ y → f y = 0) :
    ∫ x : Space, f (π * ‖x‖ ^ 2) = ∫ y in 0..Y, f y := by
  have a := integral_comp_rpow_Ioi_of_pos (g := fun y => f (π * y)) two_pos
  --> a : ∫ (x : ℝ) in Ioi 0, (2 * x ^ (2 - 1)) • f (π * x ^ 2) = ∫ (y : ℝ) in Ioi 0, f (π * y)
  rw [integral_comp_mul_left_Ioi f 0 pi_pos] at a
  --> a : ∫ (x : ℝ) in Ioi 0, (2 * x ^ (2 - 1)) • f (π * x ^ 2) = π⁻¹ • ∫ (x : ℝ) in Ioi (π * 0), f x
  norm_num [mul_assoc, integral_const_mul] at a
  --> a : 2 * ∫ (a : ℝ) in Ioi 0, a * f (π * a ^ 2) = π⁻¹ * ∫ (x : ℝ) in Ioi 0, f x
  rw [integral_fun_norm_addHaar volume fun r => f (π * r ^ 2), intervalIntegral.integral_of_le Y0,
    ← setIntegral_eq_of_subset_of_forall_sdiff_eq_zero (s := Ioc 0 Y) measurableSet_Ioi Ioc_subset_Ioi_self
      fun y hy => van y (le_of_not_ge fun h => hy.2 ⟨hy.1, h⟩)]
  --> ⊢ Module.finrank ℝ Space • volume.real (Metric.ball 0 1) • ∫ (y : ℝ) in Ioi 0, y ^ (Module.finrank ℝ Space - 1) • f (π * y ^ 2) = ∫ (x : ℝ) in Ioi 0, f x ∂volume
  simp [Measure.real, pi_pos.le]
  --> ⊢ 2 * (π * ∫ (y : ℝ) in Ioi 0, y * f (π * y ^ 2)) = ∫ (x : ℝ) in Ioi 0, f x ∂volume
  rw [eq_inv_mul_iff_mul_eq₀ pi_ne_zero] at a
  --> a : π * (2 * ∫ (a : ℝ) in Ioi 0, a * f (π * a ^ 2)) = ∫ (x : ℝ) in Ioi 0, f x
  linarith

/-- Any radial trial function with a continuous derivative bounds the constant from above. -/
theorem trial_of_claim {P : ℝ} (hσ : 0 < exponent) (H : Claim P) {Q Q' : ℝ → ℝ} {Y : ℝ} (dQ : ∀ y, HasDerivAt Q (Q' y) y)
    (cQ' : Continuous Q') (Y0 : 0 < Y) (e0 : Q Y = 0) (e1 : Q' Y = 0) : P * ∫ y in 0..Y, (Q y ^ 2) ^ (exponent + 1) ≤
      (exponent + 1) * (4 * π * ∫ y in 0..Y, y * Q' y ^ 2) ^ exponent * ∫ y in 0..Y, Q y ^ 2 := by
  unfold Claim at H
  --> H : ∀ (ψ : Space → ℝ), ContDiff ℝ (↑⊤) ψ → HasCompactSupport ψ → P * ∫ (x : Space), (ψ x ^ 2) ^ (exponent + 1) ≤ (exponent + 1) * (∫ (x : Space), gradSq ψ x) ^ exponent * ∫ (x : Space), ψ x ^ 2
  generalize exponent = σ at *
  --> σ : ℝ;  hσ : 0 < σ
  --> H : ∀ (ψ : Space → ℝ), ContDiff ℝ (↑⊤) ψ → HasCompactSupport ψ → P * ∫ (x : Space), (ψ x ^ 2) ^ (σ + 1) ≤ (σ + 1) * (∫ (x : Space), gradSq ψ x) ^ σ * ∫ (x : Space), ψ x ^ 2
  --> ⊢ P * ∫ (y : ℝ) in 0..Y, (Q y ^ 2) ^ (σ + 1) ≤ (σ + 1) * … ^ σ * ∫ (y : ℝ) in 0..Y, Q y ^ 2
  have cQ := cont_of_deriv dQ
  --> cQ : Continuous Q
  have ex (n : ℕ) := Continuous.exists_contDiff_approx (f := fun y => Q' (min y Y)) (ε := fun _ => 1 / ((n : ℝ) + 1)) ⊤ (by fun_prop)
    continuous_const fun _ => by positivity
  --> ex : ∀ (n : ℕ), ∃ g, ContDiff ℝ (↑⊤) g ∧ (∀ (x : ℝ), dist (g x) (Q' (min x Y)) < 1 / (↑n + 1)) ∧ Function.support g ⊆ Function.support fun y => Q' (min y Y)
  choose g sg near supp using ex
  --> g : ℕ → ℝ → ℝ;  sg : ∀ (n : ℕ), ContDiff ℝ (↑⊤) (g n)
  --> near : ∀ (n : ℕ) (x : ℝ), dist (g n x) (Q' (min x Y)) < 1 / (↑n + 1)
  --> supp : ∀ (n : ℕ), Function.support (g n) ⊆ Function.support fun y => Q' (min y Y)
  have cg (n) := (sg n).continuous
  --> cg : ∀ (n : ℕ), Continuous (g n)
  have gv (n y) (hy : Y ≤ y) : g n y = 0 := by_contra fun h => supp n h (by simp [hy, e1])
  set U := fun n y => ∫ x in Y..y, g n x with hU
  have dU (n y) : HasDerivAt (U n) (g n y) y := prim_deriv (cg n) _ _
  have Uv (n y) (hy : Y ≤ y) : U n y = 0 :=
    (intervalIntegral.integral_congr fun x hx => gv n x (uIcc_of_le hy ▸ hx).1).trans intervalIntegral.integral_zero
  have n1 (n y) (hy : y ≤ Y) : |g n y - Q' y| ≤ 1 / ((n : ℝ) + 1) := by simpa [hy, dist_eq] using (near n y).le
  have lim (F : ℝ → ℝ → ℝ) (cF : Continuous F.uncurry) (v : ℕ → ℝ → ℝ) (w : ℝ → ℝ) (C : ℝ) (C0 : 0 ≤ C) (cv : ∀ n, Continuous (v n))
      (cw : Continuous w) (h : ∀ n, ∀ y ∈ Ioc 0 Y, |v n y - w y| ≤ C * (1 / ((n : ℝ) + 1))) :
      Tendsto (fun n => ∫ y in 0..Y, F y (v n y)) atTop (𝓝 (∫ y in 0..Y, F y (w y))) := by
    obtain ⟨B, hB⟩ := ((isCompact_Icc (a := 0) (b := Y)).prod (isCompact_Icc (a := -C) (b := C))).exists_bound_of_continuousOn
      (f := fun p => F p.1 (w p.1 + p.2)) (by fun_prop)
    --> B : ℝ;  hB : ∀ x ∈ Icc 0 Y ×ˢ Icc (-C) C, ‖F x.1 (w x.1 + x.2)‖ ≤ B
    refine intervalIntegral.tendsto_integral_filter_of_dominated_convergence (fun _ => B)
      (.of_forall fun n => Continuous.aestronglyMeasurable (by fun_prop)) (.of_forall fun n => ae_of_all _ fun y hy => ?_)
      intervalIntegrable_const (ae_of_all _ fun y hy => ?_) <;> rw [uIoc_of_le Y0.le] at hy
    --> n : ℕ;  y : ℝ;  hy : y ∈ Ioc 0 Y  ⊢ ‖F y (v n y)‖ ≤ B
    · simpa using hB (y, v n y - w y) ⟨Ioc_subset_Icc_self hy, abs_le.1 ((h n y hy).trans
        (mul_le_of_le_one_right C0 (div_le_one_of_le₀ (by simp) (by positivity))))⟩
    --> y : ℝ;  hy : y ∈ Ioc 0 Y  ⊢ Tendsto (fun n => F y (v n y)) atTop (𝓝 (F y (w y)))
    · refine ((show Continuous (F y) by fun_prop).tendsto _).comp (tendsto_iff_norm_sub_tendsto_zero.2 ?_)
      --> ⊢ Tendsto (fun e => ‖v e y - w y‖) atTop (𝓝 0)
      exact squeeze_zero (fun _ => norm_nonneg _) (fun n => h n y hy) (by simpa using tendsto_one_div_add_atTop_nhds_zero_nat.const_mul C)
  have n2 (n) (y) (hy : y ∈ Ioc 0 Y) : |U n y - Q y| ≤ Y * (1 / ((n : ℝ) + 1)) := by
    have := intervalIntegral.norm_integral_le_of_norm_le_const (a := Y) (b := y) (f := fun x => g n x - Q' x)
      fun x hx => n1 n x (uIoc_of_ge hy.2 ▸ hx).2
    --> this : ‖∫ (x : ℝ) in Y..y, g n x - Q' x‖ ≤ 1 / (↑n + 1) * |y - Y|
    rw [intervalIntegral.integral_sub ((cg n).intervalIntegrable _ _) (cQ'.intervalIntegrable _ _), ftc dQ cQ', e0, sub_zero, mul_comm] at this
    --> this : ‖(∫ (x : ℝ) in Y..y, g n x) - Q y‖ ≤ |y - Y| * (1 / (↑n + 1))
    exact this.trans (by gcongr; rw [abs_le]; /-> ⊢ -Y ≤ y - Y ∧ y - Y ≤ Y -/ constructor <;> linarith [hy.1, hy.2])
  have l1 := lim (fun _ u => (u ^ 2) ^ (σ + 1)) ((continuous_snd.pow 2).rpow_const fun _ => .inr (by positivity)) U Q Y Y0.le (fun n => cont_of_deriv (dU n)) cQ n2
  --> l1 : Tendsto (fun n => ∫ (y : ℝ) in 0..Y, (U n y ^ 2) ^ (σ + 1)) atTop (𝓝 (∫ (y : ℝ) in 0..Y, (Q y ^ 2) ^ (σ + 1)))
  have l2 := lim (fun _ u => u ^ 2) (by fun_prop) U Q Y Y0.le (fun n => cont_of_deriv (dU n)) cQ n2
  --> l2 : Tendsto (fun n => ∫ (y : ℝ) in 0..Y, U n y ^ 2) atTop (𝓝 (∫ (y : ℝ) in 0..Y, Q y ^ 2))
  have l3 := lim (fun y u => y * u ^ 2) (by fun_prop) g Q' 1 zero_le_one cg cQ' fun n y hy => by simpa using n1 n y hy.2
  --> l3 : Tendsto (fun n => ∫ (y : ℝ) in 0..Y, y * g n y ^ 2) atTop (𝓝 (∫ (y : ℝ) in 0..Y, y * Q' y ^ 2))
  refine le_of_tendsto_of_tendsto' (l1.const_mul P) ((((l3.const_mul (4 * π)).rpow_const (.inr hσ.le)).const_mul _).mul l2) fun n => ?_
  --> n : ℕ
  --> ⊢ P * ∫ (y : ℝ) in 0..Y, (U n y ^ 2) ^ (σ + 1) ≤ (σ + 1) * (4 * π * ∫ (y : ℝ) in 0..Y, y * g n y ^ 2) ^ σ * ∫ (y : ℝ) in 0..Y, U n y ^ 2
  have sU : ContDiff ℝ (⊤ : ℕ∞) (U n) := contDiff_infty_iff_deriv.2 ⟨fun y => (dU n y).differentiableAt, by
    --> ⊢ ContDiff ℝ (↑⊤) (deriv (U n))
    rw [show deriv (U n) = g n from funext fun y => (dU n y).deriv]; /-> ⊢ ContDiff ℝ (↑⊤) (g n) -/ exact sg n⟩
  have := H (fun x => U n (π * ‖x‖ ^ 2)) (sU.comp (contDiff_const.mul (contDiff_norm_sq ℝ)))
    (.intro (isCompact_closedBall 0 (Y + 1)) fun x hx => Uv _ _ (by
      --> x : Space;  hx : x ∉ Metric.closedBall 0 (Y + 1)  ⊢ Y ≤ π * ‖x‖ ^ 2
      have : Y + 1 < ‖x‖ := by simpa using hx
      nlinarith [two_le_pi, sq_nonneg ‖x‖]))
  --> this : P * ∫ (x : Space), (U n (π * ‖x‖ ^ 2) ^ 2) ^ (σ + 1) ≤ (σ + 1) * (∫ (x : Space), gradSq (fun x => U n (π * ‖x‖ ^ 2)) x) ^ σ * ∫ (x : Space), U n (π * ‖x‖ ^ 2) ^ 2
  have gr (x : Space) : gradSq (fun x => U n (π * ‖x‖ ^ 2)) x = 4 * π * (π * ‖x‖ ^ 2 * g n (π * ‖x‖ ^ 2) ^ 2) := by
    have d : HasFDerivAt (fun x : Space => U n (π * ‖x‖ ^ 2)) _ x :=
      (dU n _).comp_hasFDerivAt x ((hasStrictFDerivAt_norm_sq x).hasFDerivAt.const_mul π)
    --> d : HasFDerivAt (fun x => U n (π * ‖x‖ ^ 2)) (g n (π * ‖x‖ ^ 2) • π • 2 • (innerSL ℝ) x) x
    rw [gradSq, d.fderiv]
    --> ⊢ ∑ k, (g n (π * ‖x‖ ^ 2) • π • 2 • (innerSL ℝ) x) (EuclideanSpace.single k 1) ^ 2 = …
    generalize g n _ = c
    --> c : ℝ
    --> ⊢ ∑ k, (c • π • 2 • (innerSL ℝ) x) (EuclideanSpace.single k 1) ^ 2 = 4 * π * (π * ‖x‖ ^ 2 * c ^ 2)
    simp [EuclideanSpace.inner_single_right, EuclideanSpace.norm_sq_eq]; /-> ⊢ (c * (π * (2 * x.ofLp 0))) ^ 2 + (c * (π * (2 * x.ofLp 1))) ^ 2 = 4 * π * (π * (x.ofLp 0 ^ 2 + x.ofLp 1 ^ 2) * c ^ 2) -/ ring
  simp only [gr, integral_const_mul] at this
  --> this : … ≤ (σ + 1) * (4 * π * ∫ (a : Space), π * ‖a‖ ^ 2 * g n (π * ‖a‖ ^ 2) ^ 2) ^ σ * …
  rwa [radial_int (fun y => (U n y ^ 2) ^ (σ + 1)) Y0.le fun y hy => by simp [Uv n y hy, (show σ + 1 ≠ 0 by positivity)],
    radial_int (fun y => U n y ^ 2) Y0.le fun y hy => by simp [Uv n y hy],
    radial_int (fun y => y * g n y ^ 2) Y0.le fun y hy => by simp [gv n y hy]] at this

/-- An inverse function, extended to the whole line. -/
lemma inverse_fun {φ w : ℝ → ℝ} {a b : ℝ} (ab : a ≤ b) (d : ∀ x ∈ Icc a b, HasDerivAt φ (w x) x) (cw : ContinuousOn w (Icc a b))
    (pos : ∀ x ∈ Icc a b, 0 < w x) : ∃ τ τ' : ℝ → ℝ, (∀ y, HasDerivAt τ (τ' y) y) ∧ Continuous τ' ∧ φ a ≤ φ b ∧
      (∀ x ∈ Icc a b, τ (φ x) = x ∧ τ' (φ x) = (w x)⁻¹) ∧ ∀ y ∈ Icc (φ a) (φ b), ∃ x ∈ Icc a b, φ x = y := by
  obtain ⟨m, hm, min⟩ := isCompact_Icc.exists_isMinOn (nonempty_Icc.2 ab) cw
  --> m : ℝ;  hm : m ∈ Icc a b;  min : IsMinOn w (Icc a b) m
  set v := fun x => w (projIcc a b ab x) with hv
  have cv : Continuous v := cw.comp_continuous (by fun_prop) fun x => Subtype.mem _
  have lv (x) : w m ≤ v x := min (Subtype.mem _)
  have pv (x) : 0 < v x := pos _ (Subtype.mem _)
  have ev (x) (hx : x ∈ Icc a b) : v x = w x := by simp [hv, projIcc_of_mem ab hx]
  set Φ := fun x => φ a + ∫ t in a..x, v t with hΦ
  have dΦ (x) : HasDerivAt Φ (v x) x := (prim_deriv cv a x).const_add _
  have eΦ (x) (hx : x ∈ Icc a b) : Φ x = φ x := by
    have s (t) (ht : t ∈ uIcc a x) : t ∈ Icc a b := uIcc_subset_Icc ⟨le_rfl, ab⟩ hx ht
    simp [hΦ, intervalIntegral.integral_eq_sub_of_hasDerivAt (f := φ) (f' := v) (fun t ht => ev t (s t ht) ▸ d t (s t ht)) (cv.intervalIntegrable _ _)]
  have sm : StrictMono Φ := strictMono_of_hasDerivAt_pos dΦ pv
  have gr := mul_sub_le_image_sub_of_le_deriv (fun x => (dΦ x).differentiableAt) fun x => (dΦ x).deriv ▸ lv x
  --> gr : ∀ ⦃x y : ℝ⦄, x ≤ y → w m * (y - x) ≤ Φ y - Φ x
  have su : Function.Surjective Φ := fun y => by
    --> y : ℝ  ⊢ ∃ a, Φ a = y
    have p := pos m hm
    --> p : 0 < w m
    have h0 : 0 ≤ |y - Φ 0| / w m := by positivity
    have h1 := gr h0
    --> h1 : w m * (|y - Φ 0| / w m - 0) ≤ Φ (|y - Φ 0| / w m) - Φ 0
    have h2 := gr (neg_nonpos.2 h0)
    --> h2 : w m * (0 - -(|y - Φ 0| / w m)) ≤ Φ 0 - Φ (-(|y - Φ 0| / w m))
    simp only [sub_zero, zero_sub, neg_neg, mul_div_cancel₀ _ p.ne'] at h1 h2
    --> h1 : |y - Φ 0| ≤ Φ (|y - Φ 0| / w m) - Φ 0;  h2 : |y - Φ 0| ≤ Φ 0 - Φ (-(|y - Φ 0| / w m))
    exact mem_range_of_exists_le_of_exists_ge (cont_of_deriv dΦ) ⟨-(|y - Φ 0| / w m), by linarith [neg_abs_le (y - Φ 0)]⟩
      ⟨|y - Φ 0| / w m, by linarith [le_abs_self (y - Φ 0)]⟩
  set e := sm.orderIsoOfSurjective Φ su
  refine ⟨e.symm, fun y => (v (e.symm y))⁻¹, fun y => (dΦ _).of_local_left_inverse e.symm.continuous.continuousAt (pv _).ne'
    (.of_forall e.apply_symm_apply), (cv.comp e.symm.continuous).inv₀ fun _ => (pv _).ne', ?_, fun x hx => ?_,
    fun y hy => intermediate_value_Icc ab (HasDerivAt.continuousOn d) hy⟩
  --> ⊢ φ a ≤ φ b
  · rw [← eΦ a ⟨le_rfl, ab⟩, ← eΦ b ⟨ab, le_rfl⟩]; /-> ⊢ Φ a ≤ Φ b -/ exact sm.monotone ab
  --> x : ℝ;  hx : x ∈ Icc a b  ⊢ e.symm (φ x) = x ∧ (fun y => (v (e.symm y))⁻¹) (φ x) = (w x)⁻¹
  · have : e.symm (φ x) = x := eΦ x hx ▸ e.symm_apply_apply x
    simp [this, ev x hx]

lemma le_of_deriv {f f' : ℝ → ℝ} {a b : ℝ} (ab : a ≤ b) (c : ContinuousOn f (Icc a b)) (d : ∀ x ∈ Ioo a b, HasDerivAt f (f' x) x)
    (p : ∀ x ∈ Ioo a b, 0 ≤ f' x) : f a ≤ f b :=
  monotoneOn_of_hasDerivWithinAt_nonneg (f' := f') (convex_Icc a b) c (by simpa only [interior_Icc] using fun x hx => (d x hx).hasDerivWithinAt)
    (by simpa only [interior_Icc]) ⟨le_rfl, ab⟩ ⟨ab, le_rfl⟩ ab

lemma abs_of_deriv {f f' : ℝ → ℝ} {a b C : ℝ} (ab : a ≤ b) (d : ∀ x ∈ Icc a b, HasDerivAt f (f' x) x)
    (p : ∀ x ∈ Icc a b, |f' x| ≤ C) : |f b - f a| ≤ C * (b - a) :=
  norm_image_sub_le_of_norm_deriv_le_segment' (fun x hx => (d x hx).hasDerivWithinAt) (fun x hx => p x (Ico_subset_Icc_self hx)) b ⟨ab, le_rfl⟩

lemma glue_fun {P P' R R' : ℝ → ℝ} {b : ℝ} (dP : ∀ y, HasDerivAt P (P' y) y) (cP : Continuous P') (dR : ∀ y, HasDerivAt R (R' y) y)
    (cR : Continuous R') (e0 : P b = R b) (e1 : P' b = R' b) : ∃ Q Q' : ℝ → ℝ, (∀ y, HasDerivAt Q (Q' y) y) ∧ Continuous Q' ∧
      (∀ y ≤ b, Q y = P y ∧ Q' y = P' y) ∧ ∀ y, b ≤ y → Q y = R y ∧ Q' y = R' y := by
  set Q' := fun y => P' (min y b) + R' (max y b) - R' b with h
  have c : Continuous Q' := by fun_prop
  have l (y) (hy : y ≤ b) : Q' y = P' y := by simp [h, hy]
  have g (y) (hy : b ≤ y) : Q' y = R' y := by simp [h, hy, e1]
  refine ⟨_, Q', fun y => (prim_deriv c b y).add_const (P b), c, fun y hy => ⟨?_, l y hy⟩, fun y hy => ⟨?_, g y hy⟩⟩
  --> y : ℝ;  hy : y ≤ b  ⊢ (∫ (x : ℝ) in b..y, Q' x) + P b = P y
  · rw [intervalIntegral.integral_congr fun x hx => l x (hx.2.trans (max_le le_rfl hy)), ftc dP cP]; /-> ⊢ P y - P b + P b = P y -/ ring
  --> y : ℝ;  hy : b ≤ y  ⊢ (∫ (x : ℝ) in b..y, Q' x) + P b = R y
  · rw [intervalIntegral.integral_congr fun x hx => g x ((le_min le_rfl hy).trans hx.1), ftc dR cR, e0]; /-> ⊢ R y - R b + R b = R y -/ ring

end Radial

/-! ## Exponent 1: an approximate soliton gives both bounds, to second order in its residual -/
section Calibration
open Set Real Filter Topology
set_option exponentiation.threshold 2000

/-- Match the points `y` and `s` inside which `U` and `Q` have the same power. Then `A(s) U² - s b(s) / y` is a calibration. -/
lemma calibrate {Q A A' b b' : ℝ → ℝ} {S κ P : ℝ} (S0 : 0 < S) (cQ : Continuous Q) (pos : ∀ s ∈ Icc 0 S, 0 < Q s)
    (dA : ∀ s ∈ Icc 0 S, HasDerivAt A (A' s) s) (db : ∀ s, HasDerivAt b (b' s) s) (A0 : A 0 = 0) (b0 : b 0 = 0)
    (quad : ∀ s ∈ Ioc 0 S, ∀ x, 0 ≤ x → 0 ≤ (A' s / Q s ^ 2 - κ) * x ^ 2 - (A s ^ 2 + (b s + s * b' s) / Q s ^ 2) * x + s * b s)
    (hP : P ≤ 8 * π * (κ * ∫ s in 0..S, Q s ^ 2)) : RadialClaim 1 P := by
  obtain ⟨τ, τ', dτ, cτ', -, inv, onto⟩ := inverse_fun S0.le (fun x _ => prim_deriv (f := fun s => Q s ^ 2) (by fun_prop) 0 x)
    (by fun_prop) fun x hx => pow_pos (pos x hx) 2
  --> τ τ' : ℝ → ℝ;  dτ : ∀ (y : ℝ), HasDerivAt τ (τ' y) y;  cτ' : Continuous τ'
  --> inv : ∀ x ∈ Icc 0 S, τ (∫ (x : ℝ) in 0..x, Q x ^ 2) = x ∧ τ' (∫ (x : ℝ) in 0..x, Q x ^ 2) = (Q x ^ 2)⁻¹
  --> onto : ∀ y ∈ Icc (∫ (x : ℝ) in 0..0, Q x ^ 2) (∫ (x : ℝ) in 0..S, Q x ^ 2), ∃ x ∈ Icc 0 S, ∫ (x : ℝ) in 0..x, Q x ^ 2 = y
  have m0 : 0 < ∫ s in 0..S, Q s ^ 2 := intervalIntegral.intervalIntegral_pos_of_pos_on ((cQ.pow 2).intervalIntegrable _ _)
    (fun x hx => pow_pos (pos x (Ioo_subset_Icc_self hx)) 2) S0
  have main (U U' : ℝ → ℝ) (Y : ℝ) (dU : ∀ y, HasDerivAt U (U' y) y) (cU' : Continuous U') (Y0 : 0 < Y) (van : U Y = 0)
      (hm : ∫ y in 0..Y, U y ^ 2 ≤ ∫ s in 0..S, Q s ^ 2) : κ * ∫ y in 0..Y, U y ^ 4 ≤ ∫ y in 0..Y, y * U' y ^ 2 := by
    have cU := cont_of_deriv dU
    --> cU : Continuous U
    obtain ⟨s, s', ds, s0, hs⟩ : ∃ s s' : ℝ → ℝ, (∀ y, HasDerivAt s (s' y) y) ∧ s 0 = 0 ∧
        ∀ y ∈ Icc 0 Y, s y ∈ Icc 0 S ∧ s' y = U y ^ 2 / Q (s y) ^ 2 := by
      refine ⟨fun y => τ (∫ x in 0..y, U x ^ 2), _, fun y => (dτ _).comp y (prim_deriv (f := fun s => U s ^ 2) (by fun_prop) 0 y),
        by simpa using (inv 0 ⟨le_rfl, S0.le⟩).1, fun y hy => ?_⟩
      --> y : ℝ;  hy : y ∈ Icc 0 Y
      --> ⊢ (fun y => τ (∫ (x : ℝ) in 0..y, U x ^ 2)) y ∈ Icc 0 S ∧ τ' (∫ (x : ℝ) in 0..y, U x ^ 2) * U y ^ 2 = U y ^ 2 / Q ((fun y => τ (∫ (x : ℝ) in 0..y, U x ^ 2)) y) ^ 2
      obtain ⟨x, hx, e⟩ := onto (∫ x in 0..y, U x ^ 2) ⟨by simpa using intervalIntegral.integral_nonneg hy.1 fun _ _ => sq_nonneg _,
        (intervalIntegral.integral_mono_interval le_rfl hy.1 hy.2 (ae_of_all _ fun _ => sq_nonneg _) ((cU.pow 2).intervalIntegrable _ _)).trans hm⟩
      --> x : ℝ;  hx : x ∈ Icc 0 S;  e : ∫ (x : ℝ) in 0..x, Q x ^ 2 = ∫ (x : ℝ) in 0..y, U x ^ 2
      simp only [← e, inv x hx]; /-> ⊢ x ∈ Icc 0 S ∧ (Q x ^ 2)⁻¹ * U y ^ 2 = U y ^ 2 / Q x ^ 2 -/ exact ⟨hx, by ring⟩
    have cs := cont_of_deriv ds
    --> cs : Continuous s
    have cb := cont_of_deriv db
    --> cb : Continuous b
    set Φ := fun y => (∫ x in 0..y, x * U' x ^ 2) - κ * (∫ x in 0..y, U x ^ 4) + A (s y) * U y ^ 2 with hΦ
    have dΦ (y) (hy : y ∈ Icc 0 Y) : HasDerivAt Φ _ y := ((prim_deriv (f := fun x => x * U' x ^ 2) (by fun_prop) 0 y).sub
      ((prim_deriv (f := fun x => U x ^ 4) (by fun_prop) 0 y).const_mul κ)).add (((dA _ (hs y hy).1).comp y (ds y)).mul ((dU y).pow 2))
    --> dΦ : ∀ y ∈ Icc 0 Y, HasDerivAt Φ (y * U' y ^ 2 - κ * U y ^ 4 + (A' (s y) * s' y * U y ^ 2 + (A ∘ s) y * (↑2 * U y ^ (2 - 1) * U' y))) y
    have dB (y) (hy : y ≠ 0) : HasDerivAt (fun y => s y * b (s y) / y) _ y := ((ds y).mul ((db _).comp y (ds y))).div (hasDerivAt_id y) hy
    --> dB : ∀ (y : ℝ), y ≠ 0 → HasDerivAt (fun y => s y * b (s y) / y) (((s' y * (b ∘ s) y + s y * (b' (s y) * s' y)) * y - (s * b ∘ s) y * 1) / y ^ 2) y
    have cB (y) : ContinuousAt (fun y => s y * b (s y) / y) y := by
      rcases eq_or_ne y 0 with rfl | h
      --> ⊢ ContinuousAt (fun y => s y * b (s y) / y) 0
      · convert (ds 0).continuousAt_div.mul (cb.comp cs).continuousAt using 2 with y
        --> ⊢ s y * b (s y) / y = (Function.update (fun x => (s x - s 0) / (x - 0)) 0 (s' 0) * b ∘ s) y
        rcases eq_or_ne y 0 with rfl | h
        --> ⊢ s 0 * b (s 0) / 0 = (Function.update (fun x => (s x - s 0) / (x - 0)) 0 (s' 0) * b ∘ s) 0
        · simp [s0, b0]
        --> h : y ≠ 0
        · simp [h, s0]; /-> ⊢ s y * b (s y) / y = s y / y * b (s y) -/ ring
      --> h : y ≠ 0
      · exact (dB y h).continuousAt
    have := le_of_deriv Y0.le (f := fun y => Φ y - s y * b (s y) / y) (fun y hy => ((dΦ y hy).continuousAt.sub (cB y)).continuousWithinAt)
      (fun y hy => (dΦ y (Ioo_subset_Icc_self hy)).sub (dB y hy.1.ne')) fun y hy => by
        --> y : ℝ;  hy : y ∈ Ioo 0 Y
        --> ⊢ 0 ≤ y * U' y ^ 2 - κ * U y ^ 4 + (A' (s y) * s' y * U y ^ 2 + (A ∘ s) y * (↑2 * U y ^ (2 - 1) * U' y)) - ((s' y * (b ∘ s) y + s y * (b' (s y) * s' y)) * y - (s * b ∘ s) y * 1) / y ^ 2
        obtain ⟨h1, h2⟩ := hs y (Ioo_subset_Icc_self hy)
        --> h1 : s y ∈ Icc 0 S;  h2 : s' y = U y ^ 2 / Q (s y) ^ 2
        have y0 := hy.1
        --> y0 : 0 < y
        have q0 := pos _ h1
        --> q0 : 0 < Q (s y)
        rcases h1.1.eq_or_lt with z | z
        --> z : 0 = s y
        · have : s' y = 0 := IsLocalMin.hasDerivAt_eq_zero (by
            --> ⊢ IsLocalMin s y
            filter_upwards [Icc_mem_nhds hy.1 hy.2] with x hx; exact z ▸ (hs x hx).1.1) (ds y)
          have u : U y = 0 := by simpa [this, q0.ne'] using h2.symm
          simp [u, this, ← z]; /-> ⊢ 0 ≤ y * U' y ^ 2 -/ positivity
        --> z : 0 < s y
        · refine (add_nonneg (div_nonneg (quad _ ⟨z, h1.2⟩ (y * U y ^ 2) (by positivity)) (sq_nonneg y))
            (div_nonneg (sq_nonneg (y * U' y + A (s y) * U y)) y0.le)).trans_eq ?_
          --> ⊢ ((A' (s y) / Q (s y) ^ 2 - κ) * (y * U y ^ 2) ^ 2 - (A (s y) ^ 2 + (b (s y) + s y * b' (s y)) / Q (s y) ^ 2) * (y * U y ^ 2) + s y * b (s y)) / y ^ 2 + (y * U' y + A (s y) * U y) ^ 2 / y = …
          simp [h2]; field_simp; /-> ⊢ y * U y ^ 2 * ((A' (s y) - Q (s y) ^ 2 * κ) * y * U y ^ 2 - (Q (s y) ^ 2 * A (s y) ^ 2 + (b (s y) + s y * b' (s y)))) + Q (s y) ^ 2 * b (s y) * s y + Q (s y) ^ 2 * y * (y * U' y + U y * A (s y)) ^ 2 = y ^ 2 * (Q (s y) ^ 2 * (y * U' y ^ 2 - κ * U y ^ 4) + U y * (A' (s y) * U y ^ 3 + Q (s y) ^ 2 * A (s y) * U' y * 2)) - (y * U y ^ 2 * (b (s y) + s y * b' (s y)) - Q (s y) ^ 2 * b (s y) * s y) -/ ring
    --> this : Φ 0 - s 0 * b (s 0) / 0 ≤ Φ Y - s Y * b (s Y) / Y
    have e : 0 ≤ s Y * b (s Y) / Y := by
      obtain ⟨h1, -⟩ := hs Y ⟨Y0.le, le_rfl⟩
      --> h1 : s Y ∈ Icc 0 S
      rcases h1.1.eq_or_lt with z | z
      --> z : 0 = s Y
      · simp [← z]
      --> z : 0 < s Y
      · exact div_nonneg (by simpa using quad _ ⟨z, h1.2⟩ 0 le_rfl) Y0.le
    simp [hΦ, s0, A0, van] at this
    --> this : s Y * b (s Y) / Y ≤ (∫ (x : ℝ) in 0..Y, x * U' x ^ 2) - κ * ∫ (x : ℝ) in 0..Y, U x ^ 4
    linarith
  intro U U' Y dU cU' _ Y0 van
  --> U U' : ℝ → ℝ;  Y : ℝ;  dU : ∀ (y : ℝ), HasDerivAt U (U' y) y;  cU' : Continuous U'
  --> a✝ : ∀ (y : ℝ), 0 ≤ U y;  Y0 : 0 < Y;  van : ∀ (y : ℝ), Y ≤ y → U y = 0
  --> ⊢ P * ∫ (y : ℝ) in 0..Y, (U y ^ 2) ^ (1 + 1) ≤ (1 + 1) * (4 * π * ∫ (y : ℝ) in 0..Y, y * U' y ^ 2) ^ 1 * ∫ (y : ℝ) in 0..Y, U y ^ 2
  have M0 : 0 ≤ ∫ y in 0..Y, U y ^ 2 := intervalIntegral.integral_nonneg Y0.le fun _ _ => sq_nonneg _
  have N0 : 0 ≤ ∫ y in 0..Y, U y ^ 4 := intervalIntegral.integral_nonneg Y0.le fun _ _ => by positivity
  generalize ∫ s in 0..S, Q s ^ 2 = m at *
  --> m : ℝ;  hP : P ≤ 8 * π * (κ * m)
  --> onto : ∀ y ∈ Icc (∫ (x : ℝ) in 0..0, Q x ^ 2) m, ∃ x ∈ Icc 0 S, ∫ (x : ℝ) in 0..x, Q x ^ 2 = y
  --> m0 : 0 < m
  --> main : ∀ (U U' : ℝ → ℝ) (Y : ℝ), (∀ (y : ℝ), HasDerivAt U (U' y) y) → Continuous U' → 0 < Y → U Y = 0 → ∫ (y : ℝ) in 0..Y, U y ^ 2 ≤ m → …
  have k (M : ℝ) (hM : ∫ y in 0..Y, U y ^ 2 < M) : κ * m * ∫ y in 0..Y, U y ^ 4 ≤ (∫ y in 0..Y, y * U' y ^ 2) * M := by
    have M1 := M0.trans_lt hM
    --> M1 : 0 < M
    obtain ⟨c, hc⟩ : ∃ c : ℝ, c ^ 2 = m / M := ⟨√_, sq_sqrt (by positivity)⟩
    have := main (fun y => U y * c) _ Y (fun y => (dU y).mul_const c) (by fun_prop) Y0 (by simp [van Y le_rfl])
    --> this : ∫ (y : ℝ) in 0..Y, (U y * c) ^ 2 ≤ m → κ * ∫ (y : ℝ) in 0..Y, (U y * c) ^ 4 ≤ ∫ (y : ℝ) in 0..Y, y * (U' y * c) ^ 2
    simp only [mul_pow, ← mul_assoc, intervalIntegral.integral_mul_const, show c ^ 4 = (c ^ 2) ^ 2 by ring, hc] at this
    --> this : (∫ (x : ℝ) in 0..Y, U x ^ 2) * (m / M) ≤ m → (κ * ∫ (x : ℝ) in 0..Y, U x ^ 4) * (m / M) ^ 2 ≤ (∫ (x : ℝ) in 0..Y, x * U' x ^ 2) * (m / M)
    specialize this (by field_simp; /-> ⊢ ∫ (x : ℝ) in 0..Y, U x ^ 2 ≤ M -/ exact hM.le)
    --> this : (κ * ∫ (x : ℝ) in 0..Y, U x ^ 4) * (m / M) ^ 2 ≤ (∫ (x : ℝ) in 0..Y, x * U' x ^ 2) * (m / M)
    field_simp at this; /-> this : (κ * ∫ (x : ℝ) in 0..Y, U x ^ 4) * m ≤ M * ∫ (x : ℝ) in 0..Y, x * U' x ^ 2 -/ linarith
  have k2 := ge_of_tendsto (((continuous_const.mul continuous_id).tendsto _).mono_left (nhdsWithin_le_nhds (s := Ioi (∫ y in 0..Y, U y ^ 2))
    (a := ∫ y in 0..Y, U y ^ 2))) (eventually_nhdsWithin_of_forall k)
  --> k2 : κ * m * ∫ (y : ℝ) in 0..Y, U y ^ 4 ≤ ((fun x => ∫ (y : ℝ) in 0..Y, y * U' y ^ 2) * id) (∫ (y : ℝ) in 0..Y, U y ^ 2)
  norm_num [← pow_mul] at k2 ⊢
  --> k2 : κ * m * ∫ (y : ℝ) in 0..Y, U y ^ 4 ≤ (∫ (y : ℝ) in 0..Y, y * U' y ^ 2) * ∫ (y : ℝ) in 0..Y, U y ^ 2
  --> ⊢ P * ∫ (y : ℝ) in 0..Y, U y ^ 4 ≤ 2 * (4 * π * ∫ (y : ℝ) in 0..Y, y * U' y ^ 2) * ∫ (y : ℝ) in 0..Y, U y ^ 2
  nlinarith [mul_le_mul_of_nonneg_right hP N0, mul_le_mul_of_nonneg_left k2 pi_pos.le]

lemma quad_nonneg {a g e v : ℝ} (a0 : 0 < a) (g0 : 0 ≤ g) (h : (a - g) ^ 2 ≤ a * e) (v0 : 0 ≤ v) : 0 ≤ a * v ^ 2 - (a + g - e) * v + g := by
  obtain ⟨x, x0, rfl⟩ : ∃ x, 0 ≤ x ∧ x ^ 2 = a := ⟨_, sqrt_nonneg a, sq_sqrt a0.le⟩
  --> ⊢ 0 ≤ x ^ 2 * v ^ 2 - (x ^ 2 + g - e) * v + g
  obtain ⟨y, y0, rfl⟩ : ∃ x, 0 ≤ x ∧ x ^ 2 = g := ⟨_, sqrt_nonneg g, sq_sqrt g0⟩
  --> ⊢ 0 ≤ x ^ 2 * v ^ 2 - (x ^ 2 + y ^ 2 - e) * v + y ^ 2
  have : (x - y) ^ 2 ≤ e := le_of_mul_le_mul_left (by nlinarith [show 0 ≤ (x - y) ^ 2 * (2 * x * y + y ^ 2) by positivity]) a0
  nlinarith [sq_nonneg (x * v - y), mul_le_mul_of_nonneg_right this v0]

lemma abs_mul_le {a b A B : ℝ} (ha : |a| ≤ A) (hb : |b| ≤ B) : |a * b| ≤ A * B := by
  rw [abs_mul]; exact mul_le_mul ha hb (abs_nonneg _) ((abs_nonneg _).trans ha)

/-- An approximate soliton, with its flux `F`, and the integrals `K`, `M`, `N` and `D` up to each point. -/
structure Approx (δ Y : ℝ) (Q Q' F K M N D : ℝ → ℝ) : Prop where
  d0 : 0 < δ
  d1 : δ ≤ 1 / 2 ^ 250
  Y0 : 1 ≤ Y
  Y1 : Y ≤ 2 ^ 30
  dQ : ∀ y, HasDerivAt Q (Q' y) y
  dF : ∀ y, HasDerivAt F (Q y - Q y ^ 3) y
  dK : ∀ y, HasDerivAt K (y * Q' y ^ 2) y
  dM : ∀ y, HasDerivAt M (Q y ^ 2) y
  dN : ∀ y, HasDerivAt N (Q y ^ 4) y
  dD : ∀ y, HasDerivAt D (Q' y ^ 2) y
  zero : F 0 = 0 ∧ K 0 = 0 ∧ M 0 = 0 ∧ N 0 = 0
  QY : Q Y = 0
  QY' : Q' Y = 0
  res : ∀ y ∈ Icc 0 Y, |y * Q' y - F y| ≤ δ * y
  top : ∀ y ∈ Icc 0 Y, |Q y| ≤ 10
  act : 0.9 ≤ K Y + M Y - N Y / 2

namespace Approx
variable {δ Y : ℝ} {Q Q' F K M N D : ℝ → ℝ} (h : Approx δ Y Q Q' F K M N D)
include h

lemma res' {y : ℝ} (hy : y ∈ Icc 0 Y) : |y * Q' y - F y| ≤ 2 ^ 30 * δ :=
  (h.res y hy).trans (by nlinarith [h.d0, h.Y1, hy.2])

lemma FY : |F Y| ≤ 2 ^ 30 * δ := by simpa [h.QY'] using h.res' (y := Y) ⟨by linarith [h.Y0], le_rfl⟩

lemma force {y : ℝ} (hy : y ∈ Icc 0 Y) : |Q y - Q y ^ 3| ≤ 100 * |Q y| := by
  have := abs_le.1 (h.top y hy)
  --> this : -10 ≤ Q y ∧ Q y ≤ 10
  convert abs_mul_le (a := 1 - Q y ^ 2) (A := 100) (abs_le.2 ⟨by nlinarith, by nlinarith⟩) (le_refl |Q y|) using 2; /-> ⊢ Q y - Q y ^ 3 = (1 - Q y ^ 2) * Q y -/ ring

lemma quart {y : ℝ} (hy : y ∈ Icc 0 Y) : |Q y ^ 4| ≤ 1000 * |Q y| := by
  have t := h.top y hy
  --> t : |Q y| ≤ 10
  convert abs_mul_le (abs_mul_le (abs_mul_le t t) t) (le_refl |Q y|) using 2 <;> ring

lemma back {f f' : ℝ → ℝ} {s C : ℝ} (hs : s ∈ Icc 0 Y) (d : ∀ x, HasDerivAt f (f' x) x) (p : ∀ x ∈ Icc s Y, |f' x| ≤ C) :
    |f Y - f s| ≤ C * 2 ^ 30 :=
  (abs_of_deriv hs.2 (fun x _ => d x) p).trans (mul_le_mul_of_nonneg_left (by linarith [h.Y1, hs.1]) ((abs_nonneg _).trans (p s ⟨le_rfl, hs.2⟩)))

lemma cross {y B : ℝ} (hy : y ∈ Icc 0 Y) (hF : |F y| ≤ B) : |(y * Q' y - F y) * Q' y| ≤ δ * (B + 2 ^ 30 * δ) := by
  refine (abs_mul_le (h.res y hy) le_rfl).trans ?_
  --> ⊢ δ * y * |Q' y| ≤ δ * (B + 2 ^ 30 * δ)
  rw [mul_assoc]; refine mul_le_mul_of_nonneg_left ?_ h.d0.le
  --> ⊢ y * |Q' y| ≤ B + 2 ^ 30 * δ
  have := abs_sub_abs_le_abs_sub (y * Q' y) (F y)
  --> this : |y * Q' y| - |F y| ≤ |y * Q' y - F y|
  rw [abs_mul, abs_of_nonneg hy.1] at this
  --> this : y * |Q' y| - |F y| ≤ |y * Q' y - F y|
  linarith [h.res' hy]

lemma cross' {y : ℝ} (hy : y ∈ Icc 0 Y) : |(y * Q' y - F y) * Q' y| ≤ 2 ^ 40 * δ := by
  have := abs_of_deriv (C := 1000) hy.1 (fun x _ => h.dF x) fun x hx => by
    --> x : ℝ;  hx : x ∈ Icc 0 y  ⊢ |Q x - Q x ^ 3| ≤ 1000
    linarith [h.force ⟨hx.1, hx.2.trans hy.2⟩, h.top x ⟨hx.1, hx.2.trans hy.2⟩]
  --> this : |F y - F 0| ≤ 1000 * (y - 0)
  simp only [h.zero, sub_zero] at this
  --> this : |F y| ≤ 1000 * y
  refine (h.cross hy this).trans ?_
  --> ⊢ δ * (1000 * y + 2 ^ 30 * δ) ≤ 2 ^ 40 * δ
  rw [mul_comm]; /-> ⊢ (1000 * y + 2 ^ 30 * δ) * δ ≤ 2 ^ 40 * δ -/ exact mul_le_mul_of_nonneg_right (by linarith [h.d1, h.Y1, hy.2]) h.d0.le

/-- The two virial identities. -/
lemma virial : |K Y + M Y - N Y| ≤ 2 ^ 70 * δ ∧ |M Y - N Y / 2| ≤ 2 ^ 71 * δ := by
  have z : (0 : ℝ) ∈ Icc 0 Y := ⟨le_rfl, by linarith [h.Y0]⟩
  constructor
  --> ⊢ |K Y + M Y - N Y| ≤ 2 ^ 70 * δ
  · have := h.back (C := 2 ^ 40 * δ) z (fun x => (((h.dK x).add (h.dM x)).sub (h.dN x)).sub ((h.dF x).mul (h.dQ x))) fun x hx => by
      --> x : ℝ;  hx : x ∈ Icc 0 Y
      --> ⊢ |x * Q' x ^ 2 + Q x ^ 2 - Q x ^ 4 - ((Q x - Q x ^ 3) * Q x + F x * Q' x)| ≤ 2 ^ 40 * δ
      convert h.cross' hx using 2; /-> ⊢ x * Q' x ^ 2 + Q x ^ 2 - Q x ^ 4 - ((Q x - Q x ^ 3) * Q x + F x * Q' x) = (x * Q' x - F x) * Q' x -/ ring
    --> this : |(K + M - N - F * Q) Y - (K + M - N - F * Q) 0| ≤ 2 ^ 40 * δ * 2 ^ 30
    simp [h.zero, h.QY] at this; /-> this : |K Y + M Y - N Y| ≤ 2 ^ 40 * δ * 2 ^ 30 -/ linarith
  --> ⊢ |M Y - N Y / 2| ≤ 2 ^ 71 * δ
  · have := h.back (C := 2 ^ 30 * δ * 2000) z (fun x => ((((h.dF x).pow 2).add ((hasDerivAt_id x).mul
      ((((h.dQ x).pow 4).div_const 2).sub ((h.dQ x).pow 2)))).add (h.dM x)).sub ((h.dN x).div_const 2)) fun x hx => by
        --> x : ℝ;  hx : x ∈ Icc 0 Y
        --> ⊢ |↑2 * F x ^ (2 - 1) * (Q x - Q x ^ 3) + (1 * ((fun x => (Q ^ 4) x / 2) - Q ^ 2) x + id x * (↑4 * Q x ^ (4 - 1) * Q' x / 2 - ↑2 * Q x ^ (2 - 1) * Q' x)) + Q x ^ 2 - Q x ^ 4 / 2| ≤ 2 ^ 30 * δ * 2000
        convert abs_mul_le (h.res' hx) (b := -2 * (Q x - Q x ^ 3)) (B := 2000) (by simp; linarith [h.force hx, h.top x hx]) using 2
        --> ⊢ … = (x * Q' x - F x) * (-2 * (Q x - Q x ^ 3))
        simp; /-> ⊢ 2 * F x * (Q x - Q x ^ 3) + (Q x ^ 4 / 2 - Q x ^ 2 + x * (4 * Q x ^ 3 * Q' x / 2 - 2 * Q x * Q' x)) + Q x ^ 2 - Q x ^ 4 / 2 = -((x * Q' x - F x) * (2 * (Q x - Q x ^ 3))) -/ ring
    --> this : |(F ^ 2 + id * ((fun x => (Q ^ 4) x / 2) - Q ^ 2) + M - fun x => N x / 2) Y - (F ^ 2 + id * ((fun x => (Q ^ 4) x / 2) - Q ^ 2) + M - fun x => N x / 2) 0| ≤ 2 ^ 30 * δ * 2000 * 2 ^ 30
    simp [h.zero, h.QY] at this
    --> this : |F Y ^ 2 + M Y - N Y / 2| ≤ 2 ^ 30 * δ * 2000 * 2 ^ 30
    have f := abs_mul_le h.FY (h.FY.trans (show _ ≤ (1 : ℝ) by linarith [h.d1]))
    --> f : |F Y * F Y| ≤ 2 ^ 30 * δ * 1
    rw [abs_le] at *
    --> this : -(2 ^ 30 * δ * 2000 * 2 ^ 30) ≤ F Y ^ 2 + M Y - N Y / 2 ∧ F Y ^ 2 + M Y - N Y / 2 ≤ 2 ^ 30 * δ * 2000 * 2 ^ 30
    --> f : -(2 ^ 30 * δ * 1) ≤ F Y * F Y ∧ F Y * F Y ≤ 2 ^ 30 * δ * 1
    --> ⊢ -(2 ^ 71 * δ) ≤ M Y - N Y / 2 ∧ M Y - N Y / 2 ≤ 2 ^ 71 * δ
    constructor <;> linarith [h.d0]

lemma kappa : 1.5 ≤ N Y ∧ |1 / 2 - (K Y - 2 ^ 267 * δ ^ 2 * Y) / N Y| ≤ 2 ^ 72 * δ := by
  obtain ⟨a, b⟩ := h.virial
  --> a : |K Y + M Y - N Y| ≤ 2 ^ 70 * δ;  b : |M Y - N Y / 2| ≤ 2 ^ 71 * δ
  rw [abs_le] at a b
  --> a : -(2 ^ 70 * δ) ≤ K Y + M Y - N Y ∧ K Y + M Y - N Y ≤ 2 ^ 70 * δ
  --> b : -(2 ^ 71 * δ) ≤ M Y - N Y / 2 ∧ M Y - N Y / 2 ≤ 2 ^ 71 * δ
  have d0 := h.d0
  --> d0 : 0 < δ
  have n : 1.5 ≤ N Y := by linarith [h.act, h.d1]
  have e1 : δ * δ * Y ≤ δ * (1 / 2 ^ 250) * 2 ^ 30 := by gcongr; /-> ⊢ 0 ≤ Y -/ exacts [by linarith [h.Y0], h.d1, h.Y1]
  have e0 : 0 ≤ δ ^ 2 * Y := mul_nonneg (sq_nonneg _) (by linarith [h.Y0])
  have := mul_le_mul_of_nonneg_left n d0.le
  --> this : δ * 1.5 ≤ δ * N Y
  rw [sub_div' (by linarith), abs_div, abs_of_pos (a := N Y) (by linarith), div_le_iff₀ (by linarith), abs_le]
  --> ⊢ 1.5 ≤ N Y ∧ -(2 ^ 72 * δ * N Y) ≤ 1 / 2 * N Y - (K Y - 2 ^ 267 * δ ^ 2 * Y) ∧ 1 / 2 * N Y - (K Y - 2 ^ 267 * δ ^ 2 * Y) ≤ 2 ^ 72 * δ * N Y
  exact ⟨n, by linarith, by linarith⟩

/-- Beyond `s`, everything is controlled by `j`, where `j² = δ² + ∫ Q'²`. -/
lemma control {s j : ℝ} (hs : s ∈ Icc 0 Y) (j0 : 0 ≤ j) (hj : j ^ 2 = δ ^ 2 + (D Y - D s)) :
    δ ≤ j ∧ ∀ x ∈ Icc s Y, |Q x| ≤ 2 ^ 15 * j ∧ |F x| ≤ 2 ^ 52 * j ∧ |(x * Q' x - F x) * Q' x| ≤ 2 ^ 53 * (δ * j) := by
  have mono : Monotone D := monotone_of_hasDerivAt_nonneg h.dD fun _ => sq_nonneg _
  have dj : δ ≤ j := (abs_le_of_sq_le_sq' (by linarith [mono hs.2]) j0).2
  have d0 := h.d0
  --> d0 : 0 < δ
  have q (x) (hx : x ∈ Icc s Y) : |Q x| ≤ 2 ^ 15 * j := by
    have d (y) := ((h.dD y).add ((h.dQ y).const_mul (2 * (Q x / 2 ^ 30)))).add ((hasDerivAt_id y).const_mul ((Q x / 2 ^ 30) ^ 2))
    --> d : ∀ (y : ℝ), HasDerivAt ((D + fun y => 2 * (Q x / 2 ^ 30) * Q y) + fun y => (Q x / 2 ^ 30) ^ 2 * id y) (Q' y ^ 2 + 2 * (Q x / 2 ^ 30) * Q' y + (Q x / 2 ^ 30) ^ 2 * 1) y
    have := monotone_of_hasDerivAt_nonneg d (fun y => by simp only [Pi.zero_apply]; nlinarith [sq_nonneg (Q' y + Q x / 2 ^ 30)]) hx.2
    --> this : ((D + fun y => 2 * (Q x / 2 ^ 30) * Q y) + fun y => (Q x / 2 ^ 30) ^ 2 * id y) x ≤ ((D + fun y => 2 * (Q x / 2 ^ 30) * Q y) + fun y => (Q x / 2 ^ 30) ^ 2 * id y) Y
    simp only [Pi.add_apply, h.QY, id] at this
    --> this : D x + 2 * (Q x / 2 ^ 30) * Q x + (Q x / 2 ^ 30) ^ 2 * x ≤ D Y + 2 * (Q x / 2 ^ 30) * 0 + (Q x / 2 ^ 30) ^ 2 * Y
    refine abs_le_of_sq_le_sq ?_ (by positivity)
    --> ⊢ Q x ^ 2 ≤ (2 ^ 15 * j) ^ 2
    nlinarith [mono hx.1, sq_nonneg δ, mul_nonneg (sq_nonneg (Q x)) (show 0 ≤ 2 ^ 30 - Y + x by linarith [h.Y1, hx.1, hs.1])]
  refine ⟨dj, fun x hx => ?_⟩
  --> x : ℝ;  hx : x ∈ Icc s Y
  have x0 := hs.1.trans hx.1
  --> x0 : 0 ≤ x
  have f : |F x| ≤ 2 ^ 52 * j := by
    have := h.back (C := 100 * (2 ^ 15 * j)) ⟨x0, hx.2⟩ h.dF fun y hy => by
      --> y : ℝ;  hy : y ∈ Icc x Y  ⊢ |Q y - Q y ^ 3| ≤ 100 * (2 ^ 15 * j)
      linarith [h.force ⟨x0.trans hy.1, hy.2⟩, q y ⟨hx.1.trans hy.1, hy.2⟩]
    --> this : |F Y - F x| ≤ 100 * (2 ^ 15 * j) * 2 ^ 30
    linarith [abs_sub_abs_le_abs_sub (F x) (F Y), abs_sub_comm (F x) (F Y), h.FY]
  exact ⟨q x hx, f, (h.cross ⟨x0, hx.2⟩ f).trans (by nlinarith)⟩

lemma exists_j {s : ℝ} (hs : s ∈ Icc 0 Y) : ∃ j, 0 ≤ j ∧ j ^ 2 = δ ^ 2 + (D Y - D s) :=
  ⟨_, sqrt_nonneg _, sq_sqrt (add_nonneg (sq_nonneg _) (sub_nonneg.2 (monotone_of_hasDerivAt_nonneg h.dD (fun _ => sq_nonneg _) hs.2)))⟩

lemma quad {s κ v : ℝ} (hs : s ∈ Ioc 0 Y) (hκ : κ = (K Y - 2 ^ 267 * δ ^ 2 * Y) / N Y) (big : 2 ^ 185 * δ ≤ Q s)
    (core : s ≤ 1 → 1 / 1024 ≤ Q s) (v0 : 0 ≤ v) :
    let a := (1 - κ) * Q s ^ 4 - Q s ^ 2 + F s * Q' s
    let g := (K s - κ * N s - F s * Q s - 2 ^ 267 * δ ^ 2 * s) / s
    0 ≤ a * v ^ 2 - (a + g - (2 ^ 267 * δ ^ 2 - (s * Q' s - F s) ^ 2 / s)) * v + g := by
  intro a g
  --> a g : ℝ  ⊢ 0 ≤ a * v ^ 2 - (a + g - (2 ^ 267 * δ ^ 2 - (s * Q' s - F s) ^ 2 / s)) * v + g
  have s0 := hs.1
  --> s0 : 0 < s
  have d0 := h.d0
  --> d0 : 0 < δ
  have hs' := Ioc_subset_Icc_self hs
  --> hs' : s ∈ Icc 0 Y
  obtain ⟨j, j0, hj⟩ := h.exists_j hs'
  --> j : ℝ;  j0 : 0 ≤ j;  hj : j ^ 2 = δ ^ 2 + (D Y - D s)
  obtain ⟨dj, ct⟩ := h.control hs' j0 hj
  --> dj : δ ≤ j
  --> ct : ∀ x ∈ Icc s Y, |Q x| ≤ 2 ^ 15 * j ∧ |F x| ≤ 2 ^ 52 * j ∧ |(x * Q' x - F x) * Q' x| ≤ 2 ^ 53 * (δ * j)
  obtain ⟨n0, k⟩ := h.kappa
  --> n0 : 1.5 ≤ N Y;  k : |1 / 2 - (K Y - 2 ^ 267 * δ ^ 2 * Y) / N Y| ≤ 2 ^ 72 * δ
  rw [← hκ] at k
  --> k : |1 / 2 - κ| ≤ 2 ^ 72 * δ
  obtain ⟨qs, fs, -⟩ := ct s ⟨le_rfl, hs.2⟩
  --> qs : |Q s| ≤ 2 ^ 15 * j;  fs : |F s| ≤ 2 ^ 52 * j
  have jb : 2 ^ 170 * δ ≤ j := by linarith [le_abs_self (Q s)]
  have jb1 := mul_le_mul_of_nonneg_left jb d0.le
  --> jb1 : δ * (2 ^ 170 * δ) ≤ δ * j
  have jb2 := mul_le_mul_of_nonneg_left jb j0
  --> jb2 : j * (2 ^ 170 * δ) ≤ j * j
  have dd := mul_pos d0 d0
  --> dd : 0 < δ * δ
  have rel (x) (hx : x ∈ Icc s Y) : |Q' x - F x / x| ≤ δ := by
    have x0 := s0.trans_le hx.1
    --> x0 : 0 < x
    rw [sub_div' x0.ne', abs_div, abs_of_pos x0, div_le_iff₀ x0, mul_comm]; /-> ⊢ |x * Q' x - F x| ≤ δ * x -/ exact h.res x ⟨x0.le, hx.2⟩
  set H := F s ^ 2 / s + (Q s ^ 4 / 2 - Q s ^ 2) with hH
  have dG (x) := (((h.dQ x).pow 4).div_const 2).sub ((h.dQ x).pow 2)
  --> dG : ∀ (x : ℝ), HasDerivAt ((fun x => (Q ^ 4) x / 2) - Q ^ 2) (↑4 * Q x ^ (4 - 1) * Q' x / 2 - ↑2 * Q x ^ (2 - 1) * Q' x) x
  have H1 : j ^ 2 / 3 ≤ H := by
    have d (x) (hx : x ∈ Icc s Y) := ((hasDerivAt_id x).const_mul (2 ^ 24 * (δ * j))).sub
      (((((h.dF x).pow 2).div (hasDerivAt_id x) (s0.trans_le hx.1).ne').add (dG x)).add ((h.dD x).div_const 2))
    --> d : ∀ x ∈ Icc s Y, HasDerivAt ((fun y => 2 ^ 24 * (δ * j) * id y) - (F ^ 2 / id + ((fun x => (Q ^ 4) x / 2) - Q ^ 2) + fun x => D x / 2)) (2 ^ 24 * (δ * j) * 1 - ((↑2 * F x ^ (2 - 1) * (Q x - Q x ^ 3) * id x - (F ^ 2) x * 1) / id x ^ 2 + (↑4 * Q x ^ (4 - 1) * Q' x / 2 - ↑2 * Q x ^ (2 - 1) * Q' x) + Q' x ^ 2 / 2)) x
    have := le_of_deriv hs.2 (HasDerivAt.continuousOn d) (fun x hx => d x (Ioo_subset_Icc_self hx)) fun x hx => by
      --> x : ℝ;  hx : x ∈ Ioo s Y
      --> ⊢ 0 ≤ 2 ^ 24 * (δ * j) * 1 - ((↑2 * F x ^ (2 - 1) * (Q x - Q x ^ 3) * id x - (F ^ 2) x * 1) / id x ^ 2 + (↑4 * Q x ^ (4 - 1) * Q' x / 2 - ↑2 * Q x ^ (2 - 1) * Q' x) + Q' x ^ 2 / 2)
      replace hx := Ioo_subset_Icc_self hx
      --> hx : x ∈ Icc s Y
      have x0 := s0.trans_le hx.1
      --> x0 : 0 < x
      have a := (abs_le.1 (abs_mul_le (rel x hx) ((rel x hx).trans dj))).2
      --> a : (Q' x - F x / x) * (Q' x - F x / x) ≤ δ * j
      have b := (abs_le.1 (abs_mul_le (rel x hx) (show |Q x - Q x ^ 3| ≤ 2 ^ 22 * j by linarith [h.force ⟨x0.le, hx.2⟩, (ct x hx).1]))).1
      --> b : -(δ * (2 ^ 22 * j)) ≤ (Q' x - F x / x) * (Q x - Q x ^ 3)
      calc 0 ≤ 2 ^ 24 * (δ * j) + 2 * ((Q' x - F x / x) * (Q x - Q x ^ 3)) + (F x / x) ^ 2 - Q' x ^ 2 / 2 := by
            linarith [sq_nonneg (Q' x - 2 * (F x / x))]
        _ = _ := by simp; field_simp; /-> ⊢ 2 * (2 * x * (2 ^ 23 * δ * j * x + (Q' x * x - F x) * Q x * (1 - Q x ^ 2)) + F x ^ 2) - Q' x ^ 2 * x ^ 2 = 2 ^ 25 * δ * j * x ^ 2 - (2 * F x * (2 * x * Q x * (1 - Q x ^ 2) - F x) + Q' x * x ^ 2 * Q x * (Q x ^ 2 * 4 - 2 ^ 2) + Q' x ^ 2 * x ^ 2) -/ ring
    --> this : ((fun y => 2 ^ 24 * (δ * j) * id y) - (F ^ 2 / id + ((fun x => (Q ^ 4) x / 2) - Q ^ 2) + fun x => D x / 2)) s ≤ ((fun y => 2 ^ 24 * (δ * j) * id y) - (F ^ 2 / id + ((fun x => (Q ^ 4) x / 2) - Q ^ 2) + fun x => D x / 2)) Y
    simp [h.QY] at this
    --> this : 2 ^ 24 * (δ * j) * s ≤ 2 ^ 24 * (δ * j) * Y - (F Y ^ 2 / Y + D Y / 2) + (F s ^ 2 / s + (Q s ^ 4 / 2 - Q s ^ 2) + D s / 2)
    linarith [div_nonneg (sq_nonneg (F Y)) (s0.le.trans hs.2), mul_nonneg (mul_nonneg d0.le j0) (show 0 ≤ 2 ^ 30 - Y + s by linarith [h.Y1])]
  have H2 : |a - H| ≤ 2 ^ 98 * (δ * j) := by
    rw [show a - H = (1 / 2 - κ) * Q s ^ 4 + F s * (Q' s - F s / s) by simp only [a, hH]; /-> ⊢ (1 - κ) * Q s ^ 4 - Q s ^ 2 + F s * Q' s - (F s ^ 2 / s + (Q s ^ 4 / 2 - Q s ^ 2)) = … -/ ring]
    --> ⊢ |(1 / 2 - κ) * Q s ^ 4 + F s * (Q' s - F s / s)| ≤ 2 ^ 98 * (δ * j)
    refine (abs_add_le _ _).trans ?_
    --> ⊢ |(1 / 2 - κ) * Q s ^ 4| + |F s * (Q' s - F s / s)| ≤ 2 ^ 98 * (δ * j)
    linarith [abs_mul_le fs (rel s ⟨le_rfl, hs.2⟩), abs_mul_le k (show |Q s ^ 4| ≤ 2 ^ 25 * j by linarith [h.quart hs'])]
  have H3 : |g - H| ≤ 2 ^ 130 * (δ * j) := by
    set E := fun x => K x - κ * N x - F x * Q x - 2 ^ 267 * δ ^ 2 * x - (F x ^ 2 + x * (Q x ^ 4 / 2 - Q x ^ 2)) with hE
    set E' := fun x => (1 / 2 - κ) * Q x ^ 4 + (x * Q' x - F x) * Q' x - 2 ^ 267 * δ ^ 2 + 2 * ((x * Q' x - F x) * (Q x - Q x ^ 3)) with hE'
    have dE (x) : HasDerivAt E (E' x) x := (((((h.dK x).sub ((h.dN x).const_mul κ)).sub ((h.dF x).mul (h.dQ x))).sub
      ((hasDerivAt_id x).const_mul _)).sub (((h.dF x).pow 2).add ((hasDerivAt_id x).mul (dG x)))).congr_deriv (by simp [hE']; /-> x : ℝ  ⊢ x * Q' x ^ 2 - κ * Q x ^ 4 - ((Q x - Q x ^ 3) * Q x + F x * Q' x) - 2 ^ 267 * δ ^ 2 - (2 * F x * (Q x - Q x ^ 3) + (Q x ^ 4 / 2 - Q x ^ 2 + x * (4 * Q x ^ 3 * Q' x / 2 - 2 * Q x * Q' x))) = (2⁻¹ - κ) * Q x ^ 4 + (x * Q' x - F x) * Q' x - 2 ^ 267 * δ ^ 2 + 2 * ((x * Q' x - F x) * (Q x - Q x ^ 3)) -/ ring)
    have bE (x) (hx : x ∈ Icc 0 Y) (i) (ji : j ≤ i) (q : |Q x| ≤ 2 ^ 15 * i) (c : |(x * Q' x - F x) * Q' x| ≤ 2 ^ 53 * (δ * i)) :
        |E' x| ≤ 2 ^ 99 * (δ * i) := by
      have a := abs_mul_le k (show |Q x ^ 4| ≤ 2 ^ 25 * i by linarith [h.quart hx])
      --> H2 : |a✝ - H| ≤ 2 ^ 98 * (δ * j);  a : |(1 / 2 - κ) * Q x ^ 4| ≤ 2 ^ 72 * δ * (2 ^ 25 * i)
      have b := abs_mul_le (h.res' hx) (show |Q x - Q x ^ 3| ≤ 2 ^ 22 * i by linarith [h.force hx])
      --> b : |(x * Q' x - F x) * (Q x - Q x ^ 3)| ≤ 2 ^ 30 * δ * (2 ^ 22 * i)
      have := mul_le_mul_of_nonneg_left ji d0.le
      --> this : δ * j ≤ δ * i
      simp only [hE']
      --> ⊢ |(1 / 2 - κ) * Q x ^ 4 + (x * Q' x - F x) * Q' x - 2 ^ 267 * δ ^ 2 + 2 * ((x * Q' x - F x) * (Q x - Q x ^ 3))| ≤ 2 ^ 99 * (δ * i)
      rw [abs_le] at a b c ⊢
      --> c : -(2 ^ 53 * (δ * i)) ≤ (x * Q' x - F x) * Q' x ∧ (x * Q' x - F x) * Q' x ≤ 2 ^ 53 * (δ * i)
      --> a : -(2 ^ 72 * δ * (2 ^ 25 * i)) ≤ (1 / 2 - κ) * Q x ^ 4 ∧ (1 / 2 - κ) * Q x ^ 4 ≤ 2 ^ 72 * δ * (2 ^ 25 * i)
      --> b : -(2 ^ 30 * δ * (2 ^ 22 * i)) ≤ (x * Q' x - F x) * (Q x - Q x ^ 3) ∧ (x * Q' x - F x) * (Q x - Q x ^ 3) ≤ 2 ^ 30 * δ * (2 ^ 22 * i)
      --> ⊢ -(2 ^ 99 * (δ * i)) ≤ … ∧ (1 / 2 - κ) * Q x ^ 4 + (x * Q' x - F x) * Q' x - 2 ^ 267 * δ ^ 2 + 2 * ((x * Q' x - F x) * (Q x - Q x ^ 3)) ≤ 2 ^ 99 * (δ * i)
      constructor <;> linarith only [a.1, a.2, b.1, b.2, c.1, c.2, this, jb1, dd]
    rw [show g - H = E s / s by simp only [g, hH, hE]; field_simp, abs_div, abs_of_pos s0, div_le_iff₀ s0]
    --> ⊢ |E s| ≤ 2 ^ 130 * (δ * j) * s
    rcases le_total s 1 with l | l
    --> l : s ≤ 1
    · have j1 : 1 / 2 ^ 25 ≤ j := by linarith [core l, le_abs_self (Q s)]
      have := abs_of_deriv s0.le (fun x _ => dE x) fun x hx => by
        --> x : ℝ;  hx : x ∈ Icc 0 s  ⊢ |E' x| ≤ ?m.2947
        have hx : x ∈ Icc 0 Y := ⟨hx.1, hx.2.trans hs.2⟩
        exact bE x hx (2 ^ 31 * j) (by linarith) (by linarith [h.top x hx]) (by linarith [h.cross' hx, mul_le_mul_of_nonneg_left j1 d0.le])
      --> this : |E s - E 0| ≤ 2 ^ 99 * (δ * (2 ^ 31 * j)) * (s - 0)
      rw [show E 0 = 0 by simp [hE, h.zero], sub_zero] at this
      --> this : |E s| ≤ 2 ^ 99 * (δ * (2 ^ 31 * j)) * (s - 0)
      linarith only [this]
    --> l : 1 ≤ s
    · have := h.back hs' dE fun x hx => bE x ⟨s0.le.trans hx.1, hx.2⟩ j le_rfl (ct x hx).1 (ct x hx).2.2
      --> this : |E Y - E s| ≤ 2 ^ 99 * (δ * j) * 2 ^ 30
      have e : E Y = -(F Y * F Y) := by
        have : N Y ≠ 0 := by linarith
        simp only [hE, h.QY, hκ]; field_simp; /-> ⊢ 2 * (K Y - (K Y - 2 ^ 267 * δ ^ 2 * Y) - F Y * 0 - 2 ^ 267 * δ ^ 2 * Y) - (2 * F Y ^ 2 + Y * 0 ^ 2 * (0 ^ 2 - 2)) = -(2 * F Y ^ 2) -/ ring
      have f := abs_mul_le h.FY h.FY
      --> f : |F Y * F Y| ≤ 2 ^ 30 * δ * (2 ^ 30 * δ)
      rw [← abs_neg, ← e] at f
      --> f : |E Y| ≤ 2 ^ 30 * δ * (2 ^ 30 * δ)
      linarith [abs_sub_abs_le_abs_sub (E s) (E Y), abs_sub_comm (E s) (E Y), mul_le_mul_of_nonneg_left l (mul_nonneg d0.le j0)]
  have H4 : |a - g| ≤ 2 ^ 131 * (δ * j) := by linarith [abs_sub_le a H g, abs_sub_comm g H]
  have a1 : j ^ 2 / 4 ≤ a := by linarith [(abs_le.1 H2).1]
  have a0 : 0 < a := by linarith
  refine quad_nonneg a0 (by linarith [(abs_le.1 H3).1]) ?_ v0
  --> ⊢ (a - g) ^ 2 ≤ a * (2 ^ 267 * δ ^ 2 - (s * Q' s - F s) ^ 2 / s)
  have e : 2 ^ 264 * δ ^ 2 ≤ 2 ^ 267 * δ ^ 2 - (s * Q' s - F s) ^ 2 / s := by
    rw [show (s * Q' s - F s) ^ 2 / s = (s * Q' s - F s) * (Q' s - F s / s) by field_simp]
    --> ⊢ 2 ^ 264 * δ ^ 2 ≤ 2 ^ 267 * δ ^ 2 - (s * Q' s - F s) * (Q' s - F s / s)
    linarith [(abs_le.1 (abs_mul_le (h.res' hs') (rel s ⟨le_rfl, hs.2⟩))).2]
  refine le_trans ?_ (mul_le_mul a1 e (by positivity) a0.le)
  --> ⊢ (a - g) ^ 2 ≤ j ^ 2 / 4 * (2 ^ 264 * δ ^ 2)
  linarith only [(abs_le.1 (abs_mul_le H4 H4)).2]

lemma tail {s : ℝ} (hs : s ∈ Icc 1 Y) (e : Q s = 2 ^ 185 * δ) (small : ∀ x ∈ Icc s Y, |Q x| ≤ 0.9) : M Y - M s ≤ 2 ^ 406 * δ ^ 2 := by
  have hs' : s ∈ Icc 0 Y := ⟨by linarith [hs.1], hs.2⟩
  obtain ⟨j, j0, hj⟩ := h.exists_j hs'
  --> j : ℝ;  j0 : 0 ≤ j;  hj : j ^ 2 = δ ^ 2 + (D Y - D s)
  obtain ⟨dj, ct⟩ := h.control hs' j0 hj
  --> dj : δ ≤ j
  --> ct : ∀ x ∈ Icc s Y, |Q x| ≤ 2 ^ 15 * j ∧ |F x| ≤ 2 ^ 52 * j ∧ |(x * Q' x - F x) * Q' x| ≤ 2 ^ 53 * (δ * j)
  have d (x) := ((((hasDerivAt_id x).const_mul (2 ^ 53 * (δ * j) + 2 ^ 372 * δ ^ 2)).add ((h.dF x).mul ((h.dQ x).sub_const (2 ^ 185 * δ)))).sub (h.dD x)).sub ((h.dM x).div_const 8)
  --> d : ∀ (x : ℝ), HasDerivAt (((fun y => (2 ^ 53 * (δ * j) + 2 ^ 372 * δ ^ 2) * id y) + F * fun x => Q x - 2 ^ 185 * δ) - D - fun x => M x / 8) ((2 ^ 53 * (δ * j) + 2 ^ 372 * δ ^ 2) * 1 + ((Q x - Q x ^ 3) * (Q x - 2 ^ 185 * δ) + F x * Q' x) - Q' x ^ 2 - Q x ^ 2 / 8) x
  have := le_of_deriv hs.2 (cont_of_deriv d).continuousOn (fun x _ => d x) fun x hx => by
    --> x : ℝ;  hx : x ∈ Ioo s Y
    --> ⊢ 0 ≤ (2 ^ 53 * (δ * j) + 2 ^ 372 * δ ^ 2) * 1 + ((Q x - Q x ^ 3) * (Q x - 2 ^ 185 * δ) + F x * Q' x) - Q' x ^ 2 - Q x ^ 2 / 8
    replace hx := Ioo_subset_Icc_self hx
    --> hx : x ∈ Icc s Y
    have q2 := (abs_le.1 (abs_mul_le (small x hx) (small x hx))).2
    --> q2 : Q x * Q x ≤ 0.9 * 0.9
    linarith [sq_nonneg (Q x - Q x ^ 3 - 2 ^ 188 * δ), mul_le_mul_of_nonneg_left q2 (sq_nonneg (Q x ^ 2)), sq_nonneg (Q x ^ 2),
      (abs_le.1 (ct x hx).2.2).2, mul_le_mul_of_nonneg_left (hs.1.trans hx.1) (sq_nonneg (Q' x)), sq_nonneg (Q x),
      mul_le_mul_of_nonneg_left (abs_le.1 (abs_mul_le (small x hx) (small x hx))).2 (sq_nonneg (Q x))]
  --> this : (((fun y => (2 ^ 53 * (δ * j) + 2 ^ 372 * δ ^ 2) * id y) + F * fun x => Q x - 2 ^ 185 * δ) - D - fun x => M x / 8) s ≤ (((fun y => (2 ^ 53 * (δ * j) + 2 ^ 372 * δ ^ 2) * id y) + F * fun x => Q x - 2 ^ 185 * δ) - D - fun x => M x / 8) Y
  simp only [Pi.sub_apply, Pi.add_apply, Pi.mul_apply, id, h.QY, e] at this
  --> this : … * s + F s * (2 ^ 185 * δ - 2 ^ 185 * δ) - D s - M s / 8 ≤ … * Y + F Y * (0 - 2 ^ 185 * δ) - D Y - M Y / 8
  have dj0 := mul_nonneg h.d0.le j0
  --> dj0 : 0 ≤ δ * j
  linarith [mul_nonneg dj0 (show 0 ≤ 2 ^ 30 - Y + s by linarith [h.Y1, hs.1]), sq_nonneg δ, sq_nonneg (j - 2 ^ 82 * δ),
    mul_nonneg (sq_nonneg δ) (show 0 ≤ 2 ^ 30 - Y + s by linarith [h.Y1, hs.1]),
    mul_le_mul_of_nonneg_left (abs_le.1 h.FY).1 h.d0.le]

lemma lower {c P : ℝ} (hc : c ∈ Icc 1 Y) (core : ∀ x ∈ Icc 0 c, 1 / 1024 ≤ Q x) (small : ∀ x ∈ Icc c Y, |Q x| ≤ 0.9)
    (hP : P ≤ 4 * π * (K Y + M Y - N Y / 2 - 2 ^ 408 * δ ^ 2)) : RadialClaim 1 P := by
  have cQ := cont_of_deriv h.dQ
  --> cQ : Continuous Q
  have d0 := h.d0
  --> d0 : 0 < δ
  have d1 := h.d1
  --> d1 : δ ≤ 1 / 2 ^ 250
  obtain ⟨S, hS, eS, lt⟩ := first_cross cQ (a := 0) (b := Y) (c := 2 ^ 185 * δ) (by linarith [h.Y0])
    (by linarith [core 0 ⟨le_rfl, by linarith [hc.1]⟩]) (by rw [h.QY]; /-> ⊢ 0 ≤ 2 ^ 185 * δ -/ positivity)
  --> S : ℝ;  hS : S ∈ Icc 0 Y;  eS : Q S = 2 ^ 185 * δ;  lt : ∀ x ∈ Ico 0 S, 2 ^ 185 * δ < Q x
  have cS : c ≤ S := le_of_not_ge fun l => by linarith [core S ⟨hS.1, l⟩]
  have big (s) (hs : s ∈ Icc 0 S) : 2 ^ 185 * δ ≤ Q s := by
    rcases hs.2.eq_or_lt with rfl | l
    --> hS : s ∈ Icc 0 Y;  eS : Q s = 2 ^ 185 * δ;  lt : ∀ x ∈ Ico 0 s, 2 ^ 185 * δ < Q x;  cS : c ≤ s
    --> hs : s ∈ Icc 0 s
    exacts [eS.ge, (lt s ⟨hs.1, l⟩).le]
  have pos (s) (hs : s ∈ Icc 0 S) : 0 < Q s := by linarith [big s hs]
  obtain ⟨n0, k⟩ := h.kappa
  --> n0 : 1.5 ≤ N Y;  k : |1 / 2 - (K Y - 2 ^ 267 * δ ^ 2 * Y) / N Y| ≤ 2 ^ 72 * δ
  generalize hκ : (K Y - 2 ^ 267 * δ ^ 2 * Y) / N Y = κ at k
  --> κ : ℝ;  hκ : (K Y - 2 ^ 267 * δ ^ 2 * Y) / N Y = κ;  k : |1 / 2 - κ| ≤ 2 ^ 72 * δ
  refine calibrate (κ := κ) (by linarith [hc.1]) cQ pos (fun s hs => ((h.dF s).div (h.dQ s) (pos s hs).ne').neg)
    (fun x => (((h.dK x).sub ((h.dN x).const_mul κ)).sub ((h.dF x).mul (h.dQ x))).sub ((hasDerivAt_id x).const_mul (2 ^ 267 * δ ^ 2)))
    (by simp [h.zero]) (by simp [h.zero]) (fun s hs x x0 => ?_) (hP.trans ?_)
  --> s : ℝ;  hs : s ∈ Ioc 0 S;  x : ℝ;  x0 : 0 ≤ x
  --> ⊢ 0 ≤ (-(((Q s - Q s ^ 3) * Q s - F s * Q' s) / Q s ^ 2) / Q s ^ 2 - κ) * x ^ 2 - ((-(F / Q)) s ^ 2 + (((K - fun y => κ * N y) - F * Q - fun y => 2 ^ 267 * δ ^ 2 * id y) s + s * (s * Q' s ^ 2 - κ * Q s ^ 4 - ((Q s - Q s ^ 3) * Q s + F s * Q' s) - 2 ^ 267 * δ ^ 2 * 1)) / Q s ^ 2) * x + s * ((K - fun y => κ * N y) - F * Q - fun y => 2 ^ 267 * δ ^ 2 * id y) s
  · have s0 := hs.1
    --> s0 : 0 < s
    have q0 := pos s ⟨s0.le, hs.2⟩
    --> q0 : 0 < Q s
    refine (mul_nonneg (sq_nonneg s) (h.quad (v := x / (s * Q s ^ 2)) ⟨s0, hs.2.trans hS.2⟩ hκ.symm (big s ⟨s0.le, hs.2⟩)
      (fun l => core s ⟨s0.le, l.trans hc.1⟩) (by positivity))).trans_eq ?_
    --> ⊢ s ^ 2 * (((1 - κ) * Q s ^ 4 - Q s ^ 2 + F s * Q' s) * (x / (s * Q s ^ 2)) ^ 2 - ((1 - κ) * Q s ^ 4 - Q s ^ 2 + F s * Q' s + (K s - κ * N s - F s * Q s - 2 ^ 267 * δ ^ 2 * s) / s - (2 ^ 267 * δ ^ 2 - (s * Q' s - F s) ^ 2 / s)) * (x / (s * Q s ^ 2)) + (K s - κ * N s - F s * Q s - 2 ^ 267 * δ ^ 2 * s) / s) = …
    simp only [Pi.sub_apply, Pi.mul_apply, Pi.neg_apply, Pi.div_apply, id]; field_simp; ring
  --> ⊢ 4 * π * (K Y + M Y - N Y / 2 - 2 ^ 408 * δ ^ 2) ≤ 8 * π * (κ * ∫ (s : ℝ) in 0..S, Q s ^ 2)
  · rw [ftc h.dM (by fun_prop), h.zero.2.2.1, sub_zero, show 8 * π * (κ * M S) = 4 * π * (2 * κ * M S) by ring]
    --> ⊢ 4 * π * (K Y + M Y - N Y / 2 - 2 ^ 408 * δ ^ 2) ≤ 4 * π * (2 * κ * M S)
    refine mul_le_mul_of_nonneg_left ?_ (by positivity)
    --> ⊢ K Y + M Y - N Y / 2 - 2 ^ 408 * δ ^ 2 ≤ 2 * κ * M S
    have t := h.tail ⟨hc.1.trans cS, hS.2⟩ eS fun x hx => small x ⟨cS.trans hx.1, hx.2⟩
    --> t : M Y - M S ≤ 2 ^ 406 * δ ^ 2
    have p := (abs_le.1 (abs_mul_le k h.virial.2)).2
    --> p : (1 / 2 - κ) * (M Y - N Y / 2) ≤ 2 ^ 72 * δ * (2 ^ 71 * δ)
    rw [div_eq_iff (by linarith)] at hκ
    --> hκ : K Y - 2 ^ 267 * δ ^ 2 * Y = κ * N Y
    rw [abs_le] at k
    --> k : -(2 ^ 72 * δ) ≤ 1 / 2 - κ ∧ 1 / 2 - κ ≤ 2 ^ 72 * δ
    linarith [mul_le_mul_of_nonneg_left t (show 0 ≤ κ by linarith), mul_le_mul_of_nonneg_left (show κ ≤ 1 by linarith) (sq_nonneg δ),
      mul_le_mul_of_nonneg_left h.Y1 (sq_nonneg δ), sq_nonneg δ]

lemma upper {P : ℝ} (cQ' : Continuous Q') (H : Claim P) : P ≤ 4 * π * (K Y + M Y - N Y / 2 + 2 ^ 140 * δ ^ 2) := by
  have cQ := cont_of_deriv h.dQ
  --> cQ : Continuous Q
  have := trial_of_claim (by norm_num [exponent]) H h.dQ cQ' (by linarith [h.Y0]) h.QY h.QY'
  --> this : P * ∫ (y : ℝ) in 0..Y, (Q y ^ 2) ^ (exponent + 1) ≤ (exponent + 1) * (4 * π * ∫ (y : ℝ) in 0..Y, y * Q' y ^ 2) ^ exponent * ∫ (y : ℝ) in 0..Y, Q y ^ 2
  norm_num [exponent, ← pow_mul] at this
  --> this : P * ∫ (y : ℝ) in 0..Y, Q y ^ 4 ≤ 2 * (4 * π * ∫ (y : ℝ) in 0..Y, y * Q' y ^ 2) * ∫ (y : ℝ) in 0..Y, Q y ^ 2
  rw [ftc h.dN (by fun_prop), ftc h.dK (by fun_prop), ftc h.dM (by fun_prop)] at this
  --> this : P * (N Y - N 0) ≤ 2 * (4 * π * (K Y - K 0)) * (M Y - M 0)
  simp only [h.zero, sub_zero] at this
  --> this : P * N Y ≤ 2 * (4 * π * K Y) * M Y
  have n := h.kappa.1
  --> n : 1.5 ≤ N Y
  have a : 2 * K Y * M Y ≤ (K Y + M Y - N Y / 2 + 2 ^ 140 * δ ^ 2) * N Y := by
    linarith [(abs_le.1 (abs_mul_le h.virial.1 h.virial.1)).2, sq_nonneg (K Y - M Y), mul_le_mul_of_nonneg_left n (sq_nonneg δ), sq_nonneg δ]
  exact le_of_mul_le_mul_right (by linarith [mul_le_mul_of_nonneg_left a pi_pos.le]) (show 0 < N Y by linarith)

end Approx

/-- On `[a, b]`, the residual of `Q` is at most `δ`, and its action is within `ε` of `S`. -/
structure Seg (δ a b S ε : ℝ) (Q Q' : ℝ → ℝ) : Prop where
  le : a ≤ b
  dQ : ∀ y, HasDerivAt Q (Q' y) y
  cQ' : Continuous Q'
  res : ∀ y ∈ Icc a b, |y * Q' y - a * Q' a - ∫ x in a..y, (Q x - Q x ^ 3)| ≤ δ * (y - a)
  act : |(∫ x in a..b, (x * Q' x ^ 2 + Q x ^ 2 - Q x ^ 4 / 2)) - S| ≤ ε

lemma Seg.glue {δ a b c S T ε η : ℝ} {P P' R R' : ℝ → ℝ} (p : Seg δ a b S ε P P') (r : Seg δ b c T η R R') (e0 : P b = R b) (e1 : P' b = R' b) :
    ∃ Q Q', Seg δ a c (S + T) (ε + η) Q Q' ∧ (∀ y ≤ b, Q y = P y) ∧ ∀ y, b ≤ y → Q y = R y ∧ Q' y = R' y := by
  obtain ⟨Q, Q', dQ, cQ', l, g⟩ := glue_fun p.dQ p.cQ' r.dQ r.cQ' e0 e1
  --> Q Q' : ℝ → ℝ;  dQ : ∀ (y : ℝ), HasDerivAt Q (Q' y) y;  cQ' : Continuous Q'
  --> l : ∀ y ≤ b, Q y = P y ∧ Q' y = P' y;  g : ∀ (y : ℝ), b ≤ y → Q y = R y ∧ Q' y = R' y
  have cQ := cont_of_deriv dQ
  --> cQ : Continuous Q
  have L (f : ℝ → ℝ → ℝ → ℝ) (y) (hy : y ≤ b) : ∫ x in a..y, f x (P x) (P' x) = ∫ x in a..y, f x (Q x) (Q' x) :=
    intervalIntegral.integral_congr fun x hx => by simp [l x (hx.2.trans (max_le p.le hy))]
  have G (f : ℝ → ℝ → ℝ → ℝ) (y) (hy : b ≤ y) : ∫ x in b..y, f x (R x) (R' x) = ∫ x in b..y, f x (Q x) (Q' x) :=
    intervalIntegral.integral_congr fun x hx => by simp [g x ((le_min le_rfl hy).trans hx.1)]
  have res (y) (hy : y ∈ Icc a b) : |y * Q' y - a * Q' a - ∫ x in a..y, (Q x - Q x ^ 3)| ≤ δ * (y - a) := by
    rw [← L (fun _ q _ => q - q ^ 3) y hy.2, (l y hy.2).2, (l a p.le).2]; /-> ⊢ |y * P' y - a * P' a - ∫ (x : ℝ) in a..y, P x - P x ^ 3| ≤ δ * (y - a) -/ exact p.res y hy
  refine ⟨Q, Q', ⟨p.le.trans r.le, dQ, cQ', fun y hy => ?_, ?_⟩, fun y hy => (l y hy).1, g⟩
  --> y : ℝ;  hy : y ∈ Icc a c  ⊢ |y * Q' y - a * Q' a - ∫ (x : ℝ) in a..y, Q x - Q x ^ 3| ≤ δ * (y - a)
  · rcases le_total y b with h | h
    --> h : y ≤ b
    · exact res y ⟨hy.1, h⟩
    --> h : b ≤ y
    have h1 := res b ⟨p.le, le_rfl⟩
    --> h1 : |b * Q' b - a * Q' a - ∫ (x : ℝ) in a..b, Q x - Q x ^ 3| ≤ δ * (b - a)
    have h2 := r.res y ⟨h, hy.2⟩
    --> h2 : |y * R' y - b * R' b - ∫ (x : ℝ) in b..y, R x - R x ^ 3| ≤ δ * (y - b)
    rw [G (fun _ q _ => q - q ^ 3) y h, ← (g y h).2, ← (g b le_rfl).2] at h2
    --> h2 : |y * Q' y - b * Q' b - ∫ (x : ℝ) in b..y, Q x - Q x ^ 3| ≤ δ * (y - b)
    rw [← intervalIntegral.integral_add_adjacent_intervals (Continuous.intervalIntegrable (by fun_prop) a b) (Continuous.intervalIntegrable (by fun_prop) b y)]
    --> ⊢ |y * Q' y - a * Q' a - ((∫ (x : ℝ) in a..b, Q x - Q x ^ 3) + ∫ (x : ℝ) in b..y, Q x - Q x ^ 3)| ≤ δ * (y - a)
    rw [abs_le] at *; /-> h1 : -(δ * (b - a)) ≤ … ∧ b * Q' b - a * Q' a - ∫ (x : ℝ) in a..b, Q x - Q x ^ 3 ≤ δ * (b - a);  h2 : -(δ * (y - b)) ≤ … ∧ y * Q' y - b * Q' b - ∫ (x : ℝ) in b..y, Q x - Q x ^ 3 ≤ δ * (y - b)  ⊢ -(δ * (y - a)) ≤ … ∧ y * Q' y - a * Q' a - ((∫ (x : ℝ) in a..b, Q x - Q x ^ 3) + ∫ (x : ℝ) in b..y, Q x - Q x ^ 3) ≤ δ * (y - a) -/ constructor <;> linarith
  --> ⊢ |(∫ (x : ℝ) in a..c, x * Q' x ^ 2 + Q x ^ 2 - Q x ^ 4 / 2) - (S + T)| ≤ ε + η
  · have h1 := p.act
    --> h1 : |(∫ (x : ℝ) in a..b, x * P' x ^ 2 + P x ^ 2 - P x ^ 4 / 2) - S| ≤ ε
    have h2 := r.act
    --> h2 : |(∫ (x : ℝ) in b..c, x * R' x ^ 2 + R x ^ 2 - R x ^ 4 / 2) - T| ≤ η
    rw [L (fun x q q' => x * q' ^ 2 + q ^ 2 - q ^ 4 / 2) b le_rfl] at h1
    --> h1 : |(∫ (x : ℝ) in a..b, x * Q' x ^ 2 + Q x ^ 2 - Q x ^ 4 / 2) - S| ≤ ε
    rw [G (fun x q q' => x * q' ^ 2 + q ^ 2 - q ^ 4 / 2) c r.le] at h2
    --> h2 : |(∫ (x : ℝ) in b..c, x * Q' x ^ 2 + Q x ^ 2 - Q x ^ 4 / 2) - T| ≤ η
    rw [← intervalIntegral.integral_add_adjacent_intervals (Continuous.intervalIntegrable (by fun_prop) a b) (Continuous.intervalIntegrable (by fun_prop) b c)]
    --> ⊢ |((∫ (x : ℝ) in a..b, …) + ∫ (x : ℝ) in b..c, x * Q' x ^ 2 + Q x ^ 2 - Q x ^ 4 / 2) - (S + T)| ≤ ε + η
    rw [abs_le] at *; /-> h1 : -ε ≤ … ∧ (∫ (x : ℝ) in a..b, x * Q' x ^ 2 + Q x ^ 2 - Q x ^ 4 / 2) - S ≤ ε;  h2 : -η ≤ … ∧ (∫ (x : ℝ) in b..c, x * Q' x ^ 2 + Q x ^ 2 - Q x ^ 4 / 2) - T ≤ η  ⊢ -(ε + η) ≤ … ∧ ((∫ (x : ℝ) in a..b, x * Q' x ^ 2 + Q x ^ 2 - Q x ^ 4 / 2) + ∫ (x : ℝ) in b..c, x * Q' x ^ 2 + Q x ^ 2 - Q x ^ 4 / 2) - (S + T) ≤ ε + η -/ constructor <;> linarith

theorem Seg.bounds {δ Y S c lo hi : ℝ} {Q Q' : ℝ → ℝ} (p : Seg δ 0 Y S (δ ^ 2) Q Q') (d0 : 0 < δ) (d1 : δ ≤ 1 / 2 ^ 250) (Y1 : Y ≤ 2 ^ 30)
    (e0 : Q Y = 0) (e1 : Q' Y = 0) (hc : c ∈ Icc 1 Y) (core : ∀ x ∈ Icc 0 c, 1 / 1024 ≤ Q x ∧ |Q x| ≤ 10) (small : ∀ x ∈ Icc c Y, |Q x| ≤ 0.9)
    (S0 : 0.91 ≤ S) (l0 : 0 ≤ lo) (l1 : lo ≤ 4 * π * (S - 2 ^ 409 * δ ^ 2)) (h1 : 4 * π * (S + 2 ^ 141 * δ ^ 2) < hi) : Claim lo ∧ ¬Claim hi := by
  have cQ := cont_of_deriv p.dQ
  --> cQ : Continuous Q
  have cQ' := p.cQ'
  --> cQ' : Continuous Q'
  have act := p.act
  --> act : |(∫ (x : ℝ) in 0..Y, x * Q' x ^ 2 + Q x ^ 2 - Q x ^ 4 / 2) - S| ≤ δ ^ 2
  rw [intervalIntegral.integral_sub, intervalIntegral.integral_add, intervalIntegral.integral_div, abs_le] at act
  any_goals exact Continuous.intervalIntegrable (by fun_prop) _ _
  --> act : -δ ^ 2 ≤ ((∫ (x : ℝ) in 0..Y, x * Q' x ^ 2) + ∫ (x : ℝ) in 0..Y, Q x ^ 2) - (∫ (x : ℝ) in 0..Y, Q x ^ 4) / 2 - S ∧ ((∫ (x : ℝ) in 0..Y, x * Q' x ^ 2) + ∫ (x : ℝ) in 0..Y, Q x ^ 2) - (∫ (x : ℝ) in 0..Y, Q x ^ 4) / 2 - S ≤ δ ^ 2
  have dd : δ ^ 2 ≤ 0.001 := by nlinarith
  have h : Approx δ Y Q Q' (fun y => ∫ x in 0..y, (Q x - Q x ^ 3)) (fun y => ∫ x in 0..y, x * Q' x ^ 2) (fun y => ∫ x in 0..y, Q x ^ 2)
      (fun y => ∫ x in 0..y, Q x ^ 4) (fun y => ∫ x in 0..y, Q' x ^ 2) :=
    ⟨d0, d1, hc.1.trans hc.2, Y1, p.dQ, prim_deriv (by fun_prop) 0, prim_deriv (by fun_prop) 0, prim_deriv (by fun_prop) 0,
      prim_deriv (by fun_prop) 0, prim_deriv (by fun_prop) 0, by simp, e0, e1, fun y hy => by simpa using p.res y hy,
      fun y hy => (le_total y c).elim (fun l => (core y ⟨hy.1, l⟩).2) fun l => by linarith [small y ⟨l, hy.2⟩], by linarith⟩
  refine ⟨claim_of_radial (by norm_num [exponent]) l0 ?_, fun H => not_le.2 h1 ((h.upper cQ' H).trans ?_)⟩
  --> ⊢ RadialClaim exponent lo
  · rw [show exponent = 1 by norm_num [exponent]]
    --> ⊢ RadialClaim 1 lo
    exact h.lower hc (fun x hx => (core x hx).1) small (l1.trans (mul_le_mul_of_nonneg_left (by linarith [sq_nonneg δ]) (by positivity)))
  --> H : Claim hi
  --> ⊢ 4 * π * (((∫ (x : ℝ) in 0..Y, x * Q' x ^ 2) + ∫ (x : ℝ) in 0..Y, Q x ^ 2) - (∫ (x : ℝ) in 0..Y, Q x ^ 4) / 2 + 2 ^ 140 * δ ^ 2) ≤ 4 * π * (S + 2 ^ 141 * δ ^ 2)
  · exact mul_le_mul_of_nonneg_left (by linarith [sq_nonneg δ]) (by positivity)

end Calibration

/-! ## Chebyshev series over the integers, and exact quadrature in any field with enough roots of unity -/
noncomputable section Cheb
open Polynomial Finset

def Ch (k : ℕ) : ℤ[X] := Chebyshev.C ℤ k
def Bs (k : ℕ) : ℤ[X] := if k = 0 then 1 else Ch k
def nu (ρ : ℝ) (k : ℕ) : ℝ := if k = 0 then 1 else 2 * ρ ^ k

@[simp] lemma Ch_zero : Ch 0 = 2 := by simp [Ch]
@[simp] lemma Ch_one : Ch 1 = X := by simp [Ch]
lemma Ch_two (k : ℕ) : Ch (k + 2) = X * Ch (k + 1) - Ch k := by simp [Ch]

lemma Ch_mul (a b : ℕ) : Ch a * Ch b = Ch (a + b) + Ch ((a : ℤ) - b).natAbs := by
  simp only [Ch, Chebyshev.C_natAbs, Chebyshev.C_mul_C, Nat.cast_add]

lemma Ch_node {R : Type} [CommRing R] {z w : R} (h : z * w = 1) (k : ℕ) : aeval (z + w) (Ch k) = z ^ k + w ^ k := by
  induction k using Nat.twoStepInduction with
  --> ⊢ (aeval (z + w)) (Ch 0) = z ^ 0 + w ^ 0
  | zero => simp [map_ofNat]; /-> ⊢ 2 = 1 + 1 -/ norm_num
  --> ⊢ (aeval (z + w)) (Ch 1) = z ^ 1 + w ^ 1
  | one => simp
  --> a : (aeval (z + w)) (Ch k) = z ^ k + w ^ k
  --> b : (aeval (z + w)) (Ch (k + 1)) = z ^ (k + 1) + w ^ (k + 1)
  --> ⊢ (aeval (z + w)) (Ch (k + 2)) = z ^ (k + 2) + w ^ (k + 2)
  | more k a b => simp only [Ch_two, map_sub, map_mul, aeval_X, a, b]; /-> ⊢ (z + w) * (z ^ (k + 1) + w ^ (k + 1)) - (z ^ k + w ^ k) = z ^ (k + 2) + w ^ (k + 2) -/ linear_combination (z ^ k + w ^ k) * h

def Sh (k : ℕ) : ℤ[X] := Chebyshev.S ℤ ((k : ℤ) - 1)
@[simp] lemma Sh_zero : Sh 0 = 0 := by simp [Sh]
@[simp] lemma Sh_one : Sh 1 = 1 := by simp [Sh]
lemma Sh_two (k : ℕ) : Sh (k + 2) = X * Sh (k + 1) - Sh k := by
  simp only [Sh]; convert Chebyshev.S_add_two ℤ (k - 1) using 2 <;> push_cast <;> ring_nf
lemma Ch_Sh (k : ℕ) : Ch k = 2 * Sh (k + 1) - X * Sh k := by simp [Ch, Sh, Chebyshev.C_eq_S_sub_X_mul_S]

lemma Ch_deriv (k : ℕ) : derivative (Ch k) = k * Sh k := by
  induction k using Nat.twoStepInduction with
  --> ⊢ derivative (Ch 0) = ↑0 * Sh 0
  | zero => simp
  --> ⊢ derivative (Ch 1) = ↑1 * Sh 1
  | one => simp
  --> a : derivative (Ch k) = ↑k * Sh k;  b : derivative (Ch (k + 1)) = ↑(k + 1) * Sh (k + 1)
  --> ⊢ derivative (Ch (k + 2)) = ↑(k + 2) * Sh (k + 2)
  | more k a b => rw [Ch_two, derivative_sub, derivative_mul, a, b, Ch_Sh, Sh_two]; simp; /-> ⊢ 2 * (X * Sh (k + 1) - Sh k) - X * Sh (k + 1) + X * ((↑k + 1) * Sh (k + 1)) - ↑k * Sh k = (↑k + 2) * (X * Sh (k + 1) - Sh k) -/ ring

lemma Ch_Sh' (k : ℕ) : 2 * Ch (k + 1) - X * Ch k = (X * X - 4) * Sh k := by rw [Ch_Sh, Ch_Sh, Sh_two]; /-> ⊢ 2 * (2 * (X * Sh (k + 1) - Sh k) - X * Sh (k + 1)) - X * (2 * Sh (k + 1) - X * Sh k) = (X * X - 4) * Sh k -/ ring

lemma Ch_abs {x : ℝ} (hx : x ∈ Set.Icc (-2) 2) (k : ℕ) : |aeval x (Ch k)| ≤ 2 := by
  have : x = 2 * Real.cos (Real.arccos (x / 2)) := by rw [Real.cos_arccos] <;> linarith [hx.1, hx.2]
  rw [this, Ch, Chebyshev.aeval_C, Chebyshev.C_two_mul_real_cos]; /-> ⊢ |2 * Real.cos (↑↑k * Real.arccos (x / 2))| ≤ 2 -/ simp [Real.abs_cos_le_one]

lemma Bs_abs {x : ℝ} (hx : x ∈ Set.Icc (-2) 2) (k : ℕ) : |aeval x (Bs k)| ≤ 2 := by
  unfold Bs; split_ifs; /-> h✝ : k = 0  ⊢ |(aeval x) 1| ≤ 2 -/ exacts [by simp, Ch_abs hx k]

lemma Ch_int (k : ℕ) : ∫ x in (-2 : ℝ)..2, aeval x (Ch (k + 1)) = if k % 2 = 1 then 4 / ((k : ℝ) + 2) - 4 / k else 0 := by
  rw [ftc (f := fun x : ℝ => aeval x (Ch (k + 2)) / (k + 2) - aeval x (Ch k) / k) (fun x =>
    ((((Ch (k + 2)).hasDerivAt_aeval x).div_const _).sub (((Ch k).hasDerivAt_aeval x).div_const _)).congr_deriv ?_) (Polynomial.continuous_aeval _)]
  --> ⊢ (aeval 2) (Ch (k + 2)) / (↑k + 2) - (aeval 2) (Ch k) / ↑k - ((aeval (-2)) (Ch (k + 2)) / (↑k + 2) - (aeval (-2)) (Ch k) / ↑k) = …
  · have a (k) := Ch_node (z := (1 : ℝ)) (w := 1) (by simp) k
    --> a : ∀ (k : ℕ), (aeval (1 + 1)) (Ch k) = 1 ^ k + 1 ^ k
    have b (k) := Ch_node (z := (-1 : ℝ)) (w := -1) (by simp) k
    --> b : ∀ (k : ℕ), (aeval (-1 + -1)) (Ch k) = (-1) ^ k + (-1) ^ k
    norm_num at a b
    --> a : ∀ (k : ℕ), (aeval 2) (Ch k) = 2;  b : ∀ (k : ℕ), (aeval (-2)) (Ch k) = (-1) ^ k + (-1) ^ k
    simp only [a, b, pow_add]
    --> ⊢ 2 / (↑k + 2) - 2 / ↑k - (((-1) ^ k * (-1) ^ 2 + (-1) ^ k * (-1) ^ 2) / (↑k + 2) - ((-1) ^ k + (-1) ^ k) / ↑k) = …
    split_ifs with h
    --> h : k % 2 = 1  ⊢ … = 4 / (↑k + 2) - 4 / ↑k
    · rw [(Nat.odd_iff.2 h).neg_one_pow]; /-> ⊢ 2 / (↑k + 2) - 2 / ↑k - ((-1 * (-1) ^ 2 + -1 * (-1) ^ 2) / (↑k + 2) - (-1 + -1) / ↑k) = 4 / (↑k + 2) - 4 / ↑k -/ ring
    --> h : ¬k % 2 = 1
    --> ⊢ 2 / (↑k + 2) - 2 / ↑k - (((-1) ^ k * (-1) ^ 2 + (-1) ^ k * (-1) ^ 2) / (↑k + 2) - ((-1) ^ k + (-1) ^ k) / ↑k) = 0
    · rw [(Nat.even_iff.2 (by omega)).neg_one_pow]; /-> ⊢ 2 / (↑k + 2) - 2 / ↑k - ((1 * (-1) ^ 2 + 1 * (-1) ^ 2) / (↑k + 2) - (1 + 1) / ↑k) = 0 -/ ring
  --> x : ℝ
  --> ⊢ (aeval x) (derivative (Ch (k + 2))) / (↑k + 2) - (aeval x) (derivative (Ch k)) / ↑k = (aeval x) (Ch (k + 1))
  · rw [Ch_deriv, Ch_deriv, Ch_Sh, Sh_two]
    --> ⊢ (aeval x) (↑(k + 2) * (X * Sh (k + 1) - Sh k)) / (↑k + 2) - (aeval x) (↑k * Sh k) / ↑k = (aeval x) (2 * (X * Sh (k + 1) - Sh k) - X * Sh (k + 1))
    rcases eq_or_ne k 0 with rfl | h
    --> ⊢ (aeval x) (↑(0 + 2) * (X * Sh (0 + 1) - Sh 0)) / (↑0 + 2) - (aeval x) (↑0 * Sh 0) / ↑0 = (aeval x) (2 * (X * Sh (0 + 1) - Sh 0) - X * Sh (0 + 1))
    · simp [map_ofNat]; /-> ⊢ x = 2 * x - x -/ ring
    --> h : k ≠ 0
    · simp [map_ofNat]; field_simp; /-> ⊢ x * (aeval x) (Sh (k + 1)) - (aeval x) (Sh k) - (aeval x) (Sh k) = 2 * (x * (aeval x) (Sh (k + 1)) - (aeval x) (Sh k)) - x * (aeval x) (Sh (k + 1)) -/ ring

/-- `f` has degree at most `D`, and the sum of its Chebyshev coefficients, with weights `ρ ^ k`, is at most `M`. -/
def Bd (ρ : ℝ) (f : ℤ[X]) (D : ℕ) (M : ℝ) : Prop :=
  ∃ c : ℕ → ℤ, f = ∑ k ∈ range (D + 1), c k • Bs k ∧ ∑ k ∈ range (D + 1), |(c k : ℝ)| * nu ρ k ≤ M

section
variable {ρ M M' : ℝ} [hρ : Fact (1 ≤ ρ)] {f g : ℤ[X]} {D D' : ℕ}

lemma nu_ge (k : ℕ) : 1 ≤ nu ρ k := by
  unfold nu; /-> ⊢ 1 ≤ if k = 0 then 1 else 2 * ρ ^ k -/ split_ifs <;> linarith [one_le_pow₀ (n := k) hρ.out]

lemma nu_nonneg (k : ℕ) : 0 ≤ nu ρ k := zero_le_one.trans (nu_ge k)

lemma Bd.nonneg (h : Bd ρ f D M) : 0 ≤ M :=
  h.elim fun _ h => (sum_nonneg fun k _ => mul_nonneg (abs_nonneg _) (nu_nonneg k)).trans h.2

lemma sum_cut {R : Type} [AddCommMonoid R] {n m : ℕ} (h : n ≤ m) {f g : ℕ → R} (a : ∀ k < n, f k = g k) (b : ∀ k, n ≤ k → f k = 0) :
    ∑ k ∈ range m, f k = ∑ k ∈ range n, g k :=
  (eventually_constant_sum b h).trans (sum_congr rfl fun k hk => a k (mem_range.1 hk))

omit hρ in
lemma Bd.mono (h : Bd ρ f D M) (d : D ≤ D') (m : M ≤ M') : Bd ρ f D' M' := by
  obtain ⟨c, rfl, b⟩ := h
  --> c : ℕ → ℤ;  b : ∑ k ∈ range (D + 1), |↑(c k)| * nu ρ k ≤ M
  --> ⊢ Bd ρ (∑ k ∈ range (D + 1), c k • Bs k) D' M'
  refine ⟨fun k => if k < D + 1 then c k else 0, (sum_cut (by omega) ?_ ?_).symm, ((sum_cut (by omega) ?_ ?_).trans_le b).trans m⟩ <;>
    intro k hk <;> dsimp only <;> first | rw [if_pos hk] | (rw [if_neg (by omega)]; simp)

lemma Bd.add' (h : Bd ρ f D M) (k : Bd ρ g D M') : Bd ρ (f + g) D (M + M') := by
  obtain ⟨c, rfl, a⟩ := h
  --> c : ℕ → ℤ;  a : ∑ k ∈ range (D + 1), |↑(c k)| * nu ρ k ≤ M
  --> ⊢ Bd ρ (∑ k ∈ range (D + 1), c k • Bs k + g) D (M + M')
  obtain ⟨d, rfl, b⟩ := k
  --> d : ℕ → ℤ;  b : ∑ k ∈ range (D + 1), |↑(d k)| * nu ρ k ≤ M'
  --> ⊢ Bd ρ (∑ k ∈ range (D + 1), c k • Bs k + ∑ k ∈ range (D + 1), d k • Bs k) D (M + M')
  refine ⟨fun k => c k + d k, by simp only [add_smul, sum_add_distrib], le_trans ?_ (add_le_add a b)⟩
  --> ⊢ ∑ k ∈ range (D + 1), |↑((fun k => c k + d k) k)| * nu ρ k ≤ ∑ k ∈ range (D + 1), |↑(c k)| * nu ρ k + ∑ k ∈ range (D + 1), |↑(d k)| * nu ρ k
  rw [← sum_add_distrib]
  --> ⊢ … ≤ ∑ x ∈ range (D + 1), (|↑(c x)| * nu ρ x + |↑(d x)| * nu ρ x)
  exact sum_le_sum fun k _ => by push_cast; rw [← add_mul]; /-> k : ℕ;  x✝ : k ∈ range (D + 1)  ⊢ |↑(c k) + ↑(d k)| * nu ρ k ≤ (|↑(c k)| + |↑(d k)|) * nu ρ k -/ exact mul_le_mul_of_nonneg_right (abs_add_le _ _) (nu_nonneg k)

lemma Bd.add (h : Bd ρ f D M) (k : Bd ρ g D' M') : Bd ρ (f + g) (max D D') (M + M') :=
  (h.mono (le_max_left _ _) le_rfl).add' (k.mono (le_max_right _ _) le_rfl)

omit hρ in
lemma Bd.smul (h : Bd ρ f D M) (a : ℤ) : Bd ρ (a • f) D (|(a : ℝ)| * M) := by
  obtain ⟨c, rfl, b⟩ := h
  --> c : ℕ → ℤ;  b : ∑ k ∈ range (D + 1), |↑(c k)| * nu ρ k ≤ M
  --> ⊢ Bd ρ (a • ∑ k ∈ range (D + 1), c k • Bs k) D (|↑a| * M)
  refine ⟨fun k => a * c k, by simp only [smul_sum, mul_smul], ?_⟩
  --> ⊢ ∑ k ∈ range (D + 1), |↑((fun k => a * c k) k)| * nu ρ k ≤ |↑a| * M
  simp only [Int.cast_mul, abs_mul, mul_assoc, ← mul_sum]; /-> ⊢ |↑a| * ∑ i ∈ range (D + 1), |↑(c i)| * nu ρ i ≤ |↑a| * M -/ gcongr

lemma Bd.sub (h : Bd ρ f D M) (k : Bd ρ g D' M') : Bd ρ (f - g) (max D D') (M + M') := by
  simpa [sub_eq_add_neg] using h.add (k.smul (-1))

lemma Bd.sum {n : ℕ} {f : ℕ → ℤ[X]} {M : ℕ → ℝ} (h : ∀ k < n, Bd ρ (f k) D (M k)) : Bd ρ (∑ k ∈ range n, f k) D (∑ k ∈ range n, M k) := by
  induction n with
  --> h : ∀ k < 0, Bd ρ (f k) D (M k)  ⊢ Bd ρ (∑ k ∈ range 0, f k) D (∑ k ∈ range 0, M k)
  | zero => exact ⟨0, by simp, by simp⟩
  --> ih : (∀ k < n, Bd ρ (f k) D (M k)) → Bd ρ (∑ k ∈ range n, f k) D (∑ k ∈ range n, M k)
  --> h : ∀ k < n + 1, Bd ρ (f k) D (M k)  ⊢ Bd ρ (∑ k ∈ range (n + 1), f k) D (∑ k ∈ range (n + 1), M k)
  | succ n ih => simpa only [sum_range_succ] using (ih fun k hk => h k (by omega)).add' (h n (by omega))

omit hρ in
lemma Bd.basis (k : ℕ) : Bd ρ (Bs k) k (nu ρ k) :=
  ⟨fun j => if j = k then 1 else 0, by simp, by simp [apply_ite (abs : ℝ → ℝ)]⟩

omit hρ in
lemma Bd.int (a : ℤ) (h : |(a : ℝ)| ≤ M) : Bd ρ a 0 M :=
  Bd.mono (by simpa [Bs, nu] using (Bd.basis (ρ := ρ) 0).smul a) le_rfl h

omit hρ in
lemma Bd.num (n : ℕ) [n.AtLeastTwo] : Bd ρ (OfNat.ofNat n) 0 n := by
  show Bd ρ n 0 n
  simpa using Bd.int (ρ := ρ) n le_rfl

omit hρ in
lemma Bd.ch (k : ℕ) : Bd ρ (Ch k) k (2 * ρ ^ k) := by
  rcases eq_or_ne k 0 with rfl | h
  --> ⊢ Bd ρ (Ch 0) 0 (2 * ρ ^ 0)
  · simpa using Bd.num 2
  --> h : k ≠ 0
  · simpa [Bs, nu, h] using Bd.basis (ρ := ρ) k

lemma Bd.mul (h : Bd ρ f D M) (k : Bd ρ g D' M') : Bd ρ (f * g) (D + D') (M * M') := by
  have lin {f g : ℤ[X]} {D D' : ℕ} {M M' : ℝ} (h : Bd ρ f D M) (M0 : 0 ≤ M') (k : ∀ k, Bd ρ (Bs k * g) (k + D') (nu ρ k * M')) :
      Bd ρ (f * g) (D + D') (M * M') := by
    obtain ⟨c, rfl, b⟩ := h
    --> h : Bd ρ f D✝ M✝;  c : ℕ → ℤ;  b : ∑ k ∈ range (D + 1), |↑(c k)| * nu ρ k ≤ M
    --> ⊢ Bd ρ ((∑ k ∈ range (D + 1), c k • Bs k) * g) (D + D') (M * M')
    simp only [sum_mul, smul_mul_assoc]
    --> ⊢ Bd ρ (∑ x ∈ range (D + 1), c x • (Bs x * g)) (D + D') (M * M')
    refine (Bd.sum fun j hj => ((k j).smul (c j)).mono (by omega) le_rfl).mono le_rfl ?_
    --> ⊢ ∑ k ∈ range (D + 1), |↑(c k)| * (nu ρ k * M') ≤ M * M'
    simp only [← mul_assoc, ← sum_mul]; /-> ⊢ (∑ i ∈ range (D + 1), |↑(c i)| * nu ρ i) * M' ≤ M * M' -/ gcongr
  refine lin h k.nonneg fun a => ?_
  --> a : ℕ  ⊢ Bd ρ (Bs a * g) (a + D') (nu ρ a * M')
  rw [mul_comm, add_comm, mul_comm _ M']
  --> ⊢ Bd ρ (g * Bs a) (D' + a) (M' * nu ρ a)
  refine lin k (nu_nonneg a) fun b => ?_
  --> b : ℕ  ⊢ Bd ρ (Bs b * Bs a) (b + a) (nu ρ b * nu ρ a)
  rcases eq_or_ne a 0 with rfl | ha
  --> ⊢ Bd ρ (Bs b * Bs 0) (b + 0) (nu ρ b * nu ρ 0)
  · simpa [Bs, nu] using Bd.basis (ρ := ρ) b
  --> ha : a ≠ 0
  rcases eq_or_ne b 0 with rfl | hb
  --> ⊢ Bd ρ (Bs 0 * Bs a) (0 + a) (nu ρ 0 * nu ρ a)
  · simpa [Bs, nu] using Bd.basis (ρ := ρ) a
  --> hb : b ≠ 0
  simp only [Bs, nu, ha, hb, if_false, Ch_mul]
  --> ⊢ Bd ρ (Ch (b + a) + Ch (↑b - ↑a).natAbs) (b + a) (2 * ρ ^ b * (2 * ρ ^ a))
  refine ((Bd.ch _).add (Bd.ch _)).mono (by omega) ?_
  --> ⊢ 2 * ρ ^ (b + a) + 2 * ρ ^ (↑b - ↑a).natAbs ≤ 2 * ρ ^ b * (2 * ρ ^ a)
  linarith [pow_le_pow_right₀ hρ.out (show ((b : ℤ) - a).natAbs ≤ b + a by omega), pow_add ρ b a]

/-- `E` is `N` times the mean over the circle, for degrees below `2 N`. -/
def Rule {R : Type} [CommRing R] (E : ℤ[X] →+ R) (N : ℕ) : Prop := E 1 = N ∧ ∀ m, 0 < m → m < 2 * N → E (Ch m) = 0

lemma Rule.orth {R : Type} [CommRing R] {E : ℤ[X] →+ R} {N a b : ℕ} (h : Rule E N) (l : a + b < 2 * N) :
    E (Bs a * Ch b) = if a = b then 2 * (N : R) else 0 := by
  have k (m) (hm : m < 2 * N) : E (Ch m) = if m = 0 then 2 * (N : R) else 0 := by
    split_ifs with e
    --> e : m = 0  ⊢ E (Ch m) = 2 * ↑N
    · rw [e, Ch_zero, ← one_add_one_eq_two, map_add, h.1]; /-> ⊢ ↑N + ↑N = 2 * ↑N -/ ring
    --> e : ¬m = 0  ⊢ E (Ch m) = 0
    · exact h.2 m (by omega) hm
  rcases eq_or_ne a 0 with rfl | ha
  --> l : 0 + b < 2 * N  ⊢ E (Bs 0 * Ch b) = if 0 = b then 2 * ↑N else 0
  · simp [Bs, k b (by omega), eq_comm]
  --> ha : a ≠ 0
  · rw [Bs, if_neg ha, Ch_mul, map_add, k _ l, k _ (by omega)]; /-> ⊢ ((if a + b = 0 then 2 * ↑N else 0) + if (↑a - ↑b).natAbs = 0 then 2 * ↑N else 0) = if a = b then 2 * ↑N else 0 -/ simp [ha, sub_eq_zero]

/-- The mean square is an integer that every fine enough rule computes, and it bounds `f`. -/
lemma Bd.square (h : Bd ρ f D M) : ∃ T : ℤ, |(T : ℝ)| ≤ M ^ 2 ∧ (∀ x ∈ Set.Icc (-2 : ℝ) 2, |aeval x f| ≤ 2 * (D + 1) * √T) ∧
    ∀ (R : Type) [CommRing R] (E : ℤ[X] →+ R) (N : ℕ), Rule E N → D < N → E (f * f) = T * N := by
  obtain ⟨c, rfl, b⟩ := h
  --> c : ℕ → ℤ;  b : ∑ k ∈ range (D + 1), |↑(c k)| * nu ρ k ≤ M
  --> ⊢ ∃ T, |↑T| ≤ M ^ 2 ∧ (∀ x ∈ Set.Icc (-2) 2, |(aeval x) (∑ k ∈ range (D + 1), c k • Bs k)| ≤ 2 * (↑D + 1) * √↑T) ∧ ∀ (R : Type) [inst : CommRing R] (E : ℤ[X] →+ R) (N : ℕ), Rule E N → D < N → E ((∑ k ∈ range (D + 1), c k • Bs k) * ∑ k ∈ range (D + 1), c k • Bs k) = ↑T * ↑N
  have nn (k) : 0 ≤ (c k : ℝ) ^ 2 * if k = 0 then 1 else 2 := by positivity
  refine ⟨∑ k ∈ range (D + 1), c k ^ 2 * if k = 0 then 1 else 2, ?_, fun x hx => ?_, fun R _ E N r l => ?_⟩ <;> push_cast
  --> ⊢ |∑ x ∈ range (D + 1), ↑(c x) ^ 2 * if x = 0 then 1 else 2| ≤ M ^ 2
  · have n2 (k) (_ : k ∈ range (D + 1)) := mul_nonneg (abs_nonneg (c k : ℝ)) (nu_nonneg (ρ := ρ) k)
    --> n2 : ∀ k ∈ range (D + 1), 0 ≤ |↑(c k)| * nu ρ k
    rw [abs_of_nonneg (sum_nonneg fun k _ => nn k)]
    --> ⊢ (∑ i ∈ range (D + 1), ↑(c i) ^ 2 * if i = 0 then 1 else 2) ≤ M ^ 2
    refine (sum_le_sum fun k _ => ?_).trans ((sum_sq_le_sq_sum_of_nonneg n2).trans (pow_le_pow_left₀ (sum_nonneg n2) b 2))
    --> k : ℕ;  x✝ : k ∈ range (D + 1)  ⊢ (↑(c k) ^ 2 * if k = 0 then 1 else 2) ≤ (|↑(c k)| * nu ρ k) ^ 2
    rw [mul_pow, sq_abs, nu]; gcongr; /-> ⊢ (if k = 0 then 1 else 2) ≤ (if k = 0 then 1 else 2 * ρ ^ k) ^ 2 -/ split_ifs <;> nlinarith [one_le_pow₀ (n := k) hρ.out]
  --> x : ℝ;  hx : x ∈ Set.Icc (-2) 2
  --> ⊢ … ≤ 2 * (↑D + 1) * √(∑ x ∈ range (D + 1), ↑(c x) ^ 2 * if x = 0 then 1 else 2)
  · rw [map_sum]
    --> ⊢ |∑ x_1 ∈ range (D + 1), (aeval x) (c x_1 • Bs x_1)| ≤ …
    refine (abs_sum_le_sum_abs _ _).trans ((sum_le_card_nsmul _ _ (√(∑ k ∈ range (D + 1), (c k : ℝ) ^ 2 * if k = 0 then 1 else 2) * 2)
      fun k hk => ?_).trans_eq (by rw [card_range, nsmul_eq_mul]; push_cast; /-> ⊢ (↑D + 1) * (√(∑ k ∈ range (D + 1), ↑(c k) ^ 2 * if k = 0 then 1 else 2) * 2) = … -/ ring))
    --> k : ℕ;  hk : k ∈ range (D + 1)
    --> ⊢ |(aeval x) (c k • Bs k)| ≤ √(∑ k ∈ range (D + 1), ↑(c k) ^ 2 * if k = 0 then 1 else 2) * 2
    rw [map_zsmul, zsmul_eq_mul]
    --> ⊢ |↑(c k) * (aeval x) (Bs k)| ≤ √(∑ k ∈ range (D + 1), ↑(c k) ^ 2 * if k = 0 then 1 else 2) * 2
    refine abs_mul_le (Real.abs_le_sqrt (le_trans ?_ (single_le_sum (fun k _ => nn k) hk))) (Bs_abs hx k)
    --> ⊢ ↑(c k) ^ 2 ≤ ↑(c k) ^ 2 * if k = 0 then 1 else 2
    split_ifs <;> linarith [sq_nonneg (c k : ℝ)]
  --> R : Type;  x✝ : CommRing R;  E : ℤ[X] →+ R;  N : ℕ;  r : Rule E N;  l : D < N
  --> ⊢ … = (∑ x ∈ range (D + 1), ↑(c x) ^ 2 * if x = 0 then 1 else 2) * ↑N
  · simp only [sum_mul_sum, map_sum, smul_mul_smul_comm, map_zsmul]
    --> ⊢ ∑ x ∈ range (D + 1), ∑ x_1 ∈ range (D + 1), (c x * c x_1) • E (Bs x * Bs x_1) = …
    rw [sum_mul]
    --> ⊢ … = ∑ i ∈ range (D + 1), (↑(c i) ^ 2 * if i = 0 then 1 else 2) * ↑N
    refine sum_congr rfl fun a ha => ?_
    --> a : ℕ;  ha : a ∈ range (D + 1)
    --> ⊢ ∑ x ∈ range (D + 1), (c a * c x) • E (Bs a * Bs x) = (↑(c a) ^ 2 * if a = 0 then 1 else 2) * ↑N
    have la := mem_range.1 ha
    --> la : a < D + 1
    rw [sum_eq_single_of_mem a ha]
    --> ⊢ (c a * c a) • E (Bs a * Bs a) = (↑(c a) ^ 2 * if a = 0 then 1 else 2) * ↑N
    · rcases eq_or_ne a 0 with rfl | h
      --> ha : 0 ∈ range (D + 1);  la : 0 < D + 1
      --> ⊢ (c 0 * c 0) • E (Bs 0 * Bs 0) = (↑(c 0) ^ 2 * if 0 = 0 then 1 else 2) * ↑N
      · simp [Bs, r.1, sq]
      --> h : a ≠ 0
      · nth_rw 2 [Bs]; rw [if_neg h, r.orth (by omega)]; simp [h]; /-> ⊢ ↑(c a) * ↑(c a) * (2 * ↑N) = ↑(c a) ^ 2 * 2 * ↑N -/ ring
    --> ⊢ ∀ b ∈ range (D + 1), b ≠ a → (c a * c b) • E (Bs a * Bs b) = 0
    · intro b hb ne
      --> b : ℕ;  hb : b ∈ range (D + 1);  ne : b ≠ a
      have lb := mem_range.1 hb
      --> lb : b < D + 1
      rcases eq_or_ne b 0 with rfl | h
      --> b : ∑ k ∈ range (D + 1), |↑(c k)| * nu ρ k ≤ M;  hb : 0 ∈ range (D + 1);  ne : 0 ≠ a;  lb : 0 < D + 1
      --> ⊢ (c a * c 0) • E (Bs a * Bs 0) = 0
      · simp [Bs, ne.symm, r.2 a (by omega) (by omega)]
      --> h : b ≠ 0
      · nth_rw 2 [Bs]; rw [if_neg h, r.orth (by omega)]; /-> ⊢ ((c a * c b) • if a = b then 2 * ↑N else 0) = 0 -/ simp [ne.symm]

def wgt (L n k : ℕ) : ℤ := if k < n ∧ k % 2 = 1 then (L / k : ℕ) else 0
def Wt (L n : ℕ) : ℤ[X] := ∑ k ∈ range n, wgt L n k • (Ch (k - 1) - Ch (k + 1))

/-- Up to a small tail, the integral is an integer that every fine enough rule computes. -/
lemma Bd.integral (h : Bd ρ f D M) {L n : ℕ} (dv : ∀ k < n, k % 2 = 1 → k ∣ L) : ∃ T : ℤ, |(T : ℝ)| ≤ 4 * L * M ∧
    |T - L / 2 * ∫ x in (-2 : ℝ)..2, aeval x f| ≤ 4 * L * ρ / ρ ^ n * M ∧
    ∀ (R : Type) [CommRing R] (E : ℤ[X] →+ R) (N : ℕ), Rule E N → D + n < 2 * N → E (f * Wt L n) = T * N := by
  obtain ⟨c, rfl, b⟩ := h
  --> c : ℕ → ℤ;  b : ∑ k ∈ range (D + 1), |↑(c k)| * nu ρ k ≤ M
  --> ⊢ ∃ T, |↑T| ≤ 4 * ↑L * M ∧ |↑T - ↑L / 2 * ∫ (x : ℝ) in -2..2, (aeval x) (∑ k ∈ range (D + 1), c k • Bs k)| ≤ 4 * ↑L * ρ / ρ ^ n * M ∧ ∀ (R : Type) [inst : CommRing R] (E : ℤ[X] →+ R) (N : ℕ), Rule E N → D + n < 2 * N → E ((∑ k ∈ range (D + 1), c k • Bs k) * Wt L n) = ↑T * ↑N
  have ρ0 : 0 < ρ := one_pos.trans_le hρ.out
  obtain ⟨τ, hτ⟩ : ∃ τ : ℕ → ℤ, ∀ m, τ m = 2 * (wgt L n (m + 1) - wgt L n (m - 1)) := ⟨_, fun _ => rfl⟩
  have w0 (k) : 0 ≤ wgt L n k ∧ wgt L n k ≤ L := by
    unfold wgt; split_ifs; /-> h✝ : k < n ∧ k % 2 = 1  ⊢ 0 ≤ ↑(L / k) ∧ ↑(L / k) ≤ ↑L -/ exacts [⟨Int.natCast_nonneg _, Int.ofNat_le.2 (Nat.div_le_self _ _)⟩, by simp]
  have t1 (m) : |(τ m : ℝ)| ≤ 4 * L := by
    have : |τ m| ≤ 4 * L := by have := w0 (m + 1); have := w0 (m - 1); rw [hτ, abs_le]; /-> this✝ : 0 ≤ wgt L n (m + 1) ∧ wgt L n (m + 1) ≤ ↑L;  this : 0 ≤ wgt L n (m - 1) ∧ wgt L n (m - 1) ≤ ↑L  ⊢ -(4 * ↑L) ≤ 2 * (wgt L n (m + 1) - wgt L n (m - 1)) ∧ 2 * (wgt L n (m + 1) - wgt L n (m - 1)) ≤ 4 * ↑L -/ omega
    exact_mod_cast this
  have lin (e : ℕ → ℝ) (C : ℝ) (C0 : 0 ≤ C) (h : ∀ k, |e k| ≤ C * nu ρ k) : |∑ k ∈ range (D + 1), c k * e k| ≤ C * M := by
    refine (abs_sum_le_sum_abs _ _).trans (le_trans ?_ (mul_le_mul_of_nonneg_left b C0))
    --> ⊢ ∑ i ∈ range (D + 1), |↑(c i) * e i| ≤ C * ∑ k ∈ range (D + 1), |↑(c k)| * nu ρ k
    rw [mul_sum]; /-> ⊢ ∑ i ∈ range (D + 1), |↑(c i) * e i| ≤ ∑ i ∈ range (D + 1), C * (|↑(c i)| * nu ρ i) -/ exact sum_le_sum fun k _ => (abs_mul_le le_rfl (h k)).trans_eq (by ring)
  refine ⟨∑ k ∈ range (D + 1), c k * τ k, ?_, ?_, fun R _ E N r l => ?_⟩ <;> push_cast
  --> ⊢ |∑ x ∈ range (D + 1), ↑(c x) * ↑(τ x)| ≤ 4 * ↑L * M
  · exact lin _ _ (by positivity) fun k => (t1 k).trans (le_mul_of_one_le_right (by positivity) (nu_ge k))
  --> ⊢ |∑ x ∈ range (D + 1), ↑(c x) * ↑(τ x) - …| ≤ 4 * ↑L * ρ / ρ ^ n * M
  · simp only [map_sum]
    --> ⊢ |… - ↑L / 2 * ∫ (x : ℝ) in -2..2, ∑ x_1 ∈ range (D + 1), (aeval x) (c x_1 • Bs x_1)| ≤ 4 * ↑L * ρ / ρ ^ n * M
    rw [intervalIntegral.integral_finsetSum fun _ _ => (Polynomial.continuous_aeval _).intervalIntegrable _ _, mul_sum, ← sum_sub_distrib]
    --> ⊢ |∑ x ∈ range (D + 1), (↑(c x) * ↑(τ x) - ↑L / 2 * ∫ (x_1 : ℝ) in -2..2, (aeval x_1) (c x • Bs x))| ≤ 4 * ↑L * ρ / ρ ^ n * M
    simp only [map_zsmul]
    --> ⊢ |∑ x ∈ range (D + 1), (↑(c x) * ↑(τ x) - ↑L / 2 * ∫ (x_1 : ℝ) in -2..2, c x • (aeval x_1) (Bs x))| ≤ 4 * ↑L * ρ / ρ ^ n * M
    simp only [zsmul_eq_mul, intervalIntegral.integral_const_mul, mul_left_comm ((L : ℝ) / 2), ← mul_sub]
    --> ⊢ |∑ x ∈ range (D + 1), ↑(c x) * (↑(τ x) - ↑L / 2 * ∫ (x_1 : ℝ) in -2..2, (aeval x_1) (Bs x))| ≤ 4 * ↑L * ρ / ρ ^ n * M
    refine lin _ _ (by positivity) fun m => ?_
    --> m : ℕ  ⊢ |↑(τ m) - ↑L / 2 * ∫ (x : ℝ) in -2..2, (aeval x) (Bs m)| ≤ 4 * ↑L * ρ / ρ ^ n * nu ρ m
    by_cases hm : m + 1 < n
    --> hm : m + 1 < n
    · refine (abs_eq_zero.2 ?_).trans_le (mul_nonneg (by positivity) (nu_nonneg m))
      --> ⊢ ↑(τ m) - ↑L / 2 * ∫ (x : ℝ) in -2..2, (aeval x) (Bs m) = 0
      have w (k) (hk : k < n) : (wgt L n k : ℝ) = if k % 2 = 1 then (L : ℝ) / k else 0 := by
        simp only [wgt, hk, true_and]; split_ifs with h
        --> h : k % 2 = 1  ⊢ ↑↑(L / k) = ↑L / ↑k
        exacts [by rw [Int.cast_natCast, Nat.cast_div_charZero (dv k hk h)], by simp]
      rw [hτ]; push_cast; rw [w _ hm, w _ (by omega)]
      --> ⊢ 2 * ((if (m + 1) % 2 = 1 then ↑L / ↑(m + 1) else 0) - if (m - 1) % 2 = 1 then ↑L / ↑(m - 1) else 0) - … = 0
      rcases m with _ | m
      --> hm : 0 + 1 < n
      --> ⊢ 2 * ((if (0 + 1) % 2 = 1 then ↑L / ↑(0 + 1) else 0) - if (0 - 1) % 2 = 1 then ↑L / ↑(0 - 1) else 0) - ↑L / 2 * ∫ (x : ℝ) in -2..2, (aeval x) (Bs 0) = 0
      · simp [Bs]; /-> ⊢ 2 * ↑L - ↑L / 2 * (2 + 2) = 0 -/ ring
      --> hm : m + 1 + 1 < n
      --> ⊢ 2 * ((if (m + 1 + 1) % 2 = 1 then ↑L / ↑(m + 1 + 1) else 0) - if (m + 1 - 1) % 2 = 1 then ↑L / ↑(m + 1 - 1) else 0) - ↑L / 2 * ∫ (x : ℝ) in -2..2, (aeval x) (Bs (m + 1)) = 0
      · rw [Bs, if_neg m.succ_ne_zero, Ch_int, show (m + 1 + 1) % 2 = m % 2 by omega, Nat.add_sub_cancel]
        --> ⊢ (2 * ((if m % 2 = 1 then ↑L / ↑(m + 1 + 1) else 0) - if m % 2 = 1 then ↑L / ↑m else 0) - ↑L / 2 * if m % 2 = 1 then 4 / (↑m + 2) - 4 / ↑m else 0) = 0
        split_ifs <;> push_cast <;> ring
    --> hm : ¬m + 1 < n
    · have r1 : 1 ≤ ρ / ρ ^ n * ρ ^ m := by
        rw [div_mul_eq_mul_div, ← pow_succ', one_le_div (by positivity)]; /-> ⊢ ρ ^ n ≤ ρ ^ (m + 1) -/ exact pow_le_pow_right₀ hρ.out (by omega)
      have r2 := mul_le_mul_of_nonneg_left r1 L.cast_nonneg
      --> r2 : ↑L * 1 ≤ ↑L * (ρ / ρ ^ n * ρ ^ m)
      rcases eq_or_ne m 0 with rfl | h
      --> hm : ¬0 + 1 < n;  r1 : 1 ≤ ρ / ρ ^ n * ρ ^ 0;  r2 : ↑L * 1 ≤ ↑L * (ρ / ρ ^ n * ρ ^ 0)
      --> ⊢ |↑(τ 0) - ↑L / 2 * ∫ (x : ℝ) in -2..2, (aeval x) (Bs 0)| ≤ 4 * ↑L * ρ / ρ ^ n * nu ρ 0
      · norm_num [hτ, wgt, Bs, nu, show ¬1 < n from hm, abs_div] at r2 ⊢; rw [mul_div_assoc]; /-> r2 : ↑L ≤ ↑L * (ρ / ρ ^ n)  ⊢ ↑L / 2 * 4 ≤ 4 * ↑L * (ρ / ρ ^ n) -/ linarith [L.cast_nonneg (α := ℝ)]
      --> h : m ≠ 0
      have i := intervalIntegral.norm_integral_le_of_norm_le_const (a := -2) (b := 2) (f := fun x : ℝ => aeval x (Bs m))
        fun x hx => Bs_abs (Set.Ioc_subset_Icc_self (Set.uIoc_of_le (show (-2 : ℝ) ≤ 2 by norm_num) ▸ hx)) m
      --> i : ‖∫ (x : ℝ) in -2..2, (aeval x) (Bs m)‖ ≤ 2 * |2 - -2|
      have i2 := abs_mul_le (abs_of_nonneg (show 0 ≤ (L : ℝ) / 2 by positivity)).le (i.trans_eq (show _ = (8 : ℝ) by norm_num))
      --> i2 : |↑L / 2 * ∫ (x : ℝ) in -2..2, (aeval x) (Bs m)| ≤ ↑L / 2 * 8
      rw [nu, if_neg h, mul_div_assoc]
      --> ⊢ |↑(τ m) - ↑L / 2 * ∫ (x : ℝ) in -2..2, (aeval x) (Bs m)| ≤ 4 * ↑L * (ρ / ρ ^ n) * (2 * ρ ^ m)
      exact (abs_sub _ _).trans (by linarith [t1 m])
  --> R : Type;  x✝ : CommRing R;  E : ℤ[X] →+ R;  N : ℕ;  r : Rule E N;  l : D + n < 2 * N
  --> ⊢ E ((∑ k ∈ range (D + 1), c k • Bs k) * Wt L n) = (∑ x ∈ range (D + 1), ↑(c x) * ↑(τ x)) * ↑N
  · simp only [sum_mul, map_sum, smul_mul_assoc, map_zsmul]
    --> ⊢ ∑ x ∈ range (D + 1), c x • E (Bs x * Wt L n) = ∑ i ∈ range (D + 1), ↑(c i) * ↑(τ i) * ↑N
    refine sum_congr rfl fun m hm => ?_
    --> m : ℕ;  hm : m ∈ range (D + 1)  ⊢ c m • E (Bs m * Wt L n) = ↑(c m) * ↑(τ m) * ↑N
    have lm := mem_range.1 hm
    --> lm : m < D + 1
    have e (k) (hk : k ∈ range n) : E (Bs m * wgt L n k • (Ch (k - 1) - Ch (k + 1))) =
        2 * N * ((if k = m + 1 then (wgt L n k : R) else 0) - if k = m - 1 then (wgt L n k : R) else 0) := by
      have lk := mem_range.1 hk
      --> lk : k < n
      rw [mul_smul_comm, map_zsmul, mul_sub, map_sub, r.orth (by omega), r.orth (by omega), zsmul_eq_mul]
      --> ⊢ ↑(wgt L n k) * ((if m = k - 1 then 2 * ↑N else 0) - if m = k + 1 then 2 * ↑N else 0) = …
      rcases eq_or_ne k 0 with rfl | h
      --> hk : 0 ∈ range n;  lk : 0 < n
      --> ⊢ ↑(wgt L n 0) * ((if m = 0 - 1 then 2 * ↑N else 0) - if m = 0 + 1 then 2 * ↑N else 0) = 2 * ↑N * ((if 0 = m + 1 then ↑(wgt L n 0) else 0) - if 0 = m - 1 then ↑(wgt L n 0) else 0)
      · simp [wgt]
      --> h : k ≠ 0
      · split_ifs <;> first | omega | ring
    have z (k) : (if k ∈ range n then (wgt L n k : R) else 0) = wgt L n k := by
      by_cases h : k < n <;> simp [wgt, h]
    rw [Wt, mul_sum, map_sum, sum_congr rfl e, ← mul_sum, sum_sub_distrib, sum_ite_eq', sum_ite_eq', z, z, hτ, zsmul_eq_mul]
    --> ⊢ ↑(c m) * (2 * ↑N * (↑(wgt L n (m + 1)) - ↑(wgt L n (m - 1)))) = ↑(c m) * ↑(2 * (wgt L n (m + 1) - wgt L n (m - 1))) * ↑N
    push_cast; /-> ⊢ … = ↑(c m) * (2 * (↑(wgt L n (m + 1)) - ↑(wgt L n (m - 1)))) * ↑N -/ ring
end

def nodeSum {F : Type} [Field F] (ω : F) (N : ℕ) : ℤ[X] →+ F :=
  AddMonoidHom.mk' (fun f => ∑ j ∈ range N, aeval (ω ^ (1 + 4 * j) + (ω ^ (1 + 4 * j))⁻¹) f) fun _ _ => by simp only [map_add, sum_add_distrib]

lemma nodeSum_rule {F : Type} [Field F] {ω : F} {N : ℕ} (N0 : 0 < N) (h : ω ^ (2 * N) = -1) (p : IsPrimitiveRoot (ω ^ 4) N) : Rule (nodeSum ω N) N := by
  have w0 : ω ≠ 0 := by rintro rfl; /-> h : 0 ^ (2 * N) = -1;  p : IsPrimitiveRoot (0 ^ 4) N  ⊢ False -/ simp [N0.ne'] at h
  refine ⟨by simp [nodeSum], fun m m0 m1 => ?_⟩
  --> m : ℕ;  m0 : 0 < m;  m1 : m < 2 * N  ⊢ (nodeSum ω N) (Ch m) = 0
  simp only [nodeSum, AddMonoidHom.mk'_apply, Ch_node (mul_inv_cancel₀ (pow_ne_zero _ w0))]
  --> ⊢ ∑ x ∈ range N, ((ω ^ (1 + 4 * x)) ^ m + (ω ^ (1 + 4 * x))⁻¹ ^ m) = 0
  have e (ω : F) (j) : (ω ^ (1 + 4 * j)) ^ m = ω ^ m * ((ω ^ 4) ^ m) ^ j := by ring
  rcases eq_or_ne m N with rfl | ne
  --> N0 : 0 < m;  h : ω ^ (2 * m) = -1;  p : IsPrimitiveRoot (ω ^ 4) m;  m1 : m < 2 * m
  --> ⊢ ∑ x ∈ range m, ((ω ^ (1 + 4 * x)) ^ m + (ω ^ (1 + 4 * x))⁻¹ ^ m) = 0
  · refine sum_eq_zero fun j _ => ?_
    --> j : ℕ;  x✝ : j ∈ range m  ⊢ (ω ^ (1 + 4 * j)) ^ m + (ω ^ (1 + 4 * j))⁻¹ ^ m = 0
    rw [inv_pow, e, p.pow_eq_one, one_pow]; field_simp; /-> ⊢ (ω ^ m) ^ 2 + 1 = ω ^ m * 0 -/ linear_combination h
  --> ne : m ≠ N
  have k (ω : F) (p : IsPrimitiveRoot (ω ^ 4) N) : ∑ j ∈ range N, (ω ^ (1 + 4 * j)) ^ m = 0 := by
    simp only [e, ← mul_sum]
    --> ⊢ ω ^ m * ∑ i ∈ range N, ((ω ^ 4) ^ m) ^ i = 0
    rw [geom_sum_eq fun h => ne (Nat.eq_of_dvd_of_lt_two_mul m0.ne' (p.dvd_of_pow_eq_one m h) m1), pow_right_comm _ m, p.pow_eq_one]; /-> ⊢ ω ^ m * ((1 ^ m - 1) / ((ω ^ 4) ^ m - 1)) = 0 -/ simp
  simp only [← inv_pow ω]
  --> ⊢ ∑ x ∈ range N, ((ω ^ (1 + 4 * x)) ^ m + (ω⁻¹ ^ (1 + 4 * x)) ^ m) = 0
  rw [sum_add_distrib, k ω p, k ω⁻¹ (inv_pow ω 4 ▸ p.inv), add_zero]

/-- The integers that define one piece of the trial function. -/
structure Piece where
  (n : ℕ) (c : ℕ → ℤ) (first : Bool) (a b t A B C g0 g1 g2 g3 : ℤ)

namespace Piece
variable (p : Piece)
local notation "𝕏" => (X : ℤ[X])

def H0 : ℤ[X] := ∑ k ∈ range p.n, p.c k • Bs k
def H1 : ℤ[X] := ∑ k ∈ range p.n, (k * p.c k) • (2 * Ch (k + 1) - X * Ch k)
def H2 : ℤ[X] := ∑ k ∈ range p.n, (k * k * p.c k) • Ch k
def G0 := 32 * (p.g0 + p.g3)
def G1 := 16 * (p.g3 - p.g0)
def G2 := 6 * (p.g0 + p.g3) - 2 * (p.g1 + p.g2)
def G3 := p.g3 + p.g1 - (p.g0 + p.g2)
def P0 : ℤ[X] := p.G0 + p.G1 * 𝕏 + (p.G2 + p.G3 * 𝕏 + (𝕏 * 𝕏 - 4) * p.H0) * (𝕏 * 𝕏 - 4)
def P1 : ℤ[X] := p.G1 + 8 * p.G3 + 2 * p.G2 * 𝕏 + (3 * p.G3 + 4 * 𝕏 * p.H0 + p.H1) * (𝕏 * 𝕏 - 4)
def P2 : ℤ[X] := 2 * p.G2 + (12 * (𝕏 * 𝕏 - 4) + 32) * p.H0 + (6 * p.G3 + 7 * p.H1) * 𝕏 + (𝕏 * 𝕏 - 4) * p.H2
def u : ℤ[X] := p.b - p.t * 𝕏
def v : ℤ[X] := p.a + p.t * 𝕏
def j : ℤ[X] := if p.first then p.u else p.v
def q1 : ℤ[X] := p.u * p.P1 - 3 * p.t * p.P0
def Q : ℤ[X] := p.u * p.u * p.u * p.P0
def Q1 : ℤ[X] := p.u * p.u * p.q1
def lin : ℤ[X] := p.u * p.u * (p.t * (p.u - 3 * p.v) * p.q1 + p.u * p.v * (p.u * p.P2 - 4 * p.t * p.P1))
def R : ℤ[X] := p.A * p.lin + p.j * p.P0 * (p.Q * p.Q * p.B - p.C)
def S : ℤ[X] := 2 * p.A * (p.u * p.v) * (p.Q1 * p.Q1) + p.j * p.P0 * p.Q * (2 * p.C - p.Q * p.Q * p.B)

lemma dH0 : (X * X - 4) * derivative p.H0 = p.H1 := by
  simp only [H0, H1, map_sum, mul_sum, map_zsmul, Ch_Sh']
  --> ⊢ ∑ i ∈ range p.n, (X * X - 4) * p.c i • derivative (Bs i) = ∑ x ∈ range p.n, (↑x * p.c x) • ((X * X - 4) * Sh x)
  refine sum_congr rfl fun k _ => ?_
  --> k : ℕ;  x✝ : k ∈ range p.n
  --> ⊢ (X * X - 4) * p.c k • derivative (Bs k) = (↑k * p.c k) • ((X * X - 4) * Sh k)
  rcases eq_or_ne k 0 with rfl | h
  --> x✝ : 0 ∈ range p.n  ⊢ (X * X - 4) * p.c 0 • derivative (Bs 0) = (↑0 * p.c 0) • ((X * X - 4) * Sh 0)
  · simp [Bs]
  --> h : k ≠ 0
  · simp [Bs, h, Ch_deriv]; /-> ⊢ (X * X - 4) * (↑(p.c k) * (↑k * Sh k)) = ↑k * ↑(p.c k) * ((X * X - 4) * Sh k) -/ ring

lemma dH1 : (X * X - 4) * derivative p.H1 = X * p.H1 + (X * X - 4) * p.H2 := by
  simp only [H2, H1, map_sum, mul_sum, map_zsmul, ← sum_add_distrib]
  --> ⊢ ∑ i ∈ range p.n, (X * X - 4) * (↑i * p.c i) • derivative (2 * Ch (i + 1) - X * Ch i) = ∑ x ∈ range p.n, (X * (↑x * p.c x) • (2 * Ch (x + 1) - X * Ch x) + (X * X - 4) * (↑x * ↑x * p.c x) • Ch x)
  refine sum_congr rfl fun k _ => ?_
  --> k : ℕ;  x✝ : k ∈ range p.n
  --> ⊢ (X * X - 4) * (↑k * p.c k) • derivative (2 * Ch (k + 1) - X * Ch k) = X * (↑k * p.c k) • (2 * Ch (k + 1) - X * Ch k) + (X * X - 4) * (↑k * ↑k * p.c k) • Ch k
  simp [Ch_deriv]; rw [Ch_Sh, Ch_Sh, Sh_two]; /-> ⊢ (X * X - 4) * (↑k * ↑(p.c k) * (2 * ((↑k + 1) * Sh (k + 1)) - (2 * Sh (k + 1) - X * Sh k + X * (↑k * Sh k)))) = X * (↑k * ↑(p.c k) * (2 * (2 * (X * Sh (k + 1) - Sh k) - X * Sh (k + 1)) - X * (2 * Sh (k + 1) - X * Sh k))) + (X * X - 4) * (↑k * ↑k * ↑(p.c k) * (2 * Sh (k + 1) - X * Sh k)) -/ ring

lemma dP0 : derivative p.P0 = p.P1 := by simp [P0, P1]; /-> ⊢ ↑p.G1 + ((↑p.G3 + ((X + X) * p.H0 + (X * X - 4) * derivative p.H0)) * (X * X - 4) + (↑p.G2 + ↑p.G3 * X + (X * X - 4) * p.H0) * (X + X)) = ↑p.G1 + 8 * ↑p.G3 + 2 * ↑p.G2 * X + (3 * ↑p.G3 + 4 * X * p.H0 + p.H1) * (X * X - 4) -/ linear_combination (X * X - 4) * p.dH0
lemma dP1 : derivative p.P1 = p.P2 := by simp [P2, P1]; /-> ⊢ 2 * ↑p.G2 + ((4 * p.H0 + 4 * X * derivative p.H0 + derivative p.H1) * (X * X - 4) + (3 * ↑p.G3 + 4 * X * p.H0 + p.H1) * (X + X)) = 2 * ↑p.G2 + (12 * (X * X - 4) + 32) * p.H0 + (6 * ↑p.G3 + 7 * p.H1) * X + (X * X - 4) * p.H2 -/ linear_combination 4 * X * p.dH0 + p.dH1
lemma dQ : derivative p.Q = p.Q1 := by simp [Q, Q1, q1, u, dP0]; /-> ⊢ ((-(↑p.t * (↑p.b - ↑p.t * X)) + -((↑p.b - ↑p.t * X) * ↑p.t)) * (↑p.b - ↑p.t * X) + -((↑p.b - ↑p.t * X) * (↑p.b - ↑p.t * X) * ↑p.t)) * p.P0 + (↑p.b - ↑p.t * X) * (↑p.b - ↑p.t * X) * (↑p.b - ↑p.t * X) * p.P1 = (↑p.b - ↑p.t * X) * (↑p.b - ↑p.t * X) * ((↑p.b - ↑p.t * X) * p.P1 - 3 * ↑p.t * p.P0) -/ ring
lemma dF : derivative (p.u * p.v * p.Q1) = p.lin := by simp [lin, Q1, q1, u, v, dP0, dP1]; ring

lemma bdP {ρ h m : ℝ} [hρ : Fact (1 ≤ ρ)] (n0 : 0 < p.n) (hh : ∑ k ∈ range p.n, |(p.c k : ℝ)| * (2 * ρ ^ k) ≤ h)
    (hm : m = p.n ^ 2 * h + (|(p.g0 : ℝ)| + |(p.g1 : ℝ)| + |(p.g2 : ℝ)| + |(p.g3 : ℝ)|)) :
    Bd ρ p.P0 (p.n + 4) (1000 * ρ ^ 4 * m) ∧ Bd ρ p.P1 (p.n + 4) (1000 * ρ ^ 4 * m) ∧ Bd ρ p.P2 (p.n + 4) (1000 * ρ ^ 4 * m) := by
  have ρ0 : 0 < ρ := one_pos.trans_le hρ.out
  have h0 : 0 ≤ h := le_trans (by positivity) hh
  have n1 : (1 : ℝ) ≤ p.n := by exact_mod_cast n0
  have nh : 0 ≤ (p.n : ℝ) ^ 2 * h := by positivity
  have x : Bd ρ X 1 (2 * ρ) := by simpa using Bd.ch (ρ := ρ) 1
  have ser (f : ℕ → ℤ[X]) (w : ℕ → ℤ) (C : ℝ) (C0 : 0 ≤ C) (hf : ∀ k, Bd ρ (f k) (k + 1) (C * (2 * ρ ^ k))) (hw : ∀ k < p.n, |w k| ≤ p.n ^ 2) :
      Bd ρ (∑ k ∈ range p.n, (w k * p.c k) • f k) p.n (C * m) := by
    refine (Bd.sum (M := fun k => C * (p.n ^ 2 * (|(p.c k : ℝ)| * (2 * ρ ^ k)))) fun k hk => ((hf k).smul _).mono hk ?_).mono le_rfl ?_
    --> k : ℕ;  hk : k < p.n
    --> ⊢ |↑(w k * p.c k)| * (C * (2 * ρ ^ k)) ≤ C * (↑p.n ^ 2 * (|↑(p.c k)| * (2 * ρ ^ k)))
    · have : |(w k : ℝ)| ≤ p.n ^ 2 := by exact_mod_cast hw k hk
      push_cast; rw [abs_mul, mul_left_comm, mul_assoc]; /-> ⊢ C * (|↑(w k)| * (|↑(p.c k)| * (2 * ρ ^ k))) ≤ C * (↑p.n ^ 2 * (|↑(p.c k)| * (2 * ρ ^ k))) -/ gcongr
    --> ⊢ ∑ k ∈ range p.n, C * (↑p.n ^ 2 * (|↑(p.c k)| * (2 * ρ ^ k))) ≤ C * m
    · rw [← mul_sum, ← mul_sum, hm]; gcongr; /-> ⊢ ↑p.n ^ 2 * ∑ i ∈ range p.n, |↑(p.c i)| * (2 * ρ ^ i) ≤ ↑p.n ^ 2 * h + (|↑p.g0| + |↑p.g1| + |↑p.g2| + |↑p.g3|) -/ exact le_add_of_le_of_nonneg (by gcongr) (by positivity)
  have b0 : Bd ρ p.H0 p.n m := by
    simpa only [one_mul, H0] using ser Bs (fun _ => 1) 1 zero_le_one (fun k => (Bd.basis k).mono (by omega) (by unfold nu; /-> k : ℕ  ⊢ (if k = 0 then 1 else 2 * ρ ^ k) ≤ 1 * (2 * ρ ^ k) -/ split_ifs <;> simp [*]))
      fun k hk => by simp; /-> k : ℕ;  hk : k < p.n  ⊢ 1 ≤ p.n -/ omega
  have b1 : Bd ρ p.H1 p.n (4 * ρ * m) := ser _ (fun k => k) _ (by positivity)
    (fun k => (((Bd.num 2).mul (.ch _)).sub (x.mul (.ch _))).mono (by omega) (le_of_eq (by ring))) fun k hk => by simp; /-> k : ℕ;  hk : k < p.n  ⊢ ↑k ≤ ↑p.n ^ 2 -/ nlinarith
  have b2 : Bd ρ p.H2 p.n (1 * m) := ser _ (fun k => k * k) _ zero_le_one (fun k => (Bd.ch k).mono (by omega) (by simp)) fun k hk => by simp; /-> k : ℕ;  hk : k < p.n  ⊢ ↑k * ↑k ≤ ↑p.n ^ 2 -/ nlinarith
  have a0 := abs_le.1 (le_refl |(p.g0 : ℝ)|)
  --> a0 : -|↑p.g0| ≤ ↑p.g0 ∧ ↑p.g0 ≤ |↑p.g0|
  have a1 := abs_le.1 (le_refl |(p.g1 : ℝ)|)
  --> a1 : -|↑p.g1| ≤ ↑p.g1 ∧ ↑p.g1 ≤ |↑p.g1|
  have a2 := abs_le.1 (le_refl |(p.g2 : ℝ)|)
  --> a2 : -|↑p.g2| ≤ ↑p.g2 ∧ ↑p.g2 ≤ |↑p.g2|
  have a3 := abs_le.1 (le_refl |(p.g3 : ℝ)|)
  --> a3 : -|↑p.g3| ≤ ↑p.g3 ∧ ↑p.g3 ≤ |↑p.g3|
  have g0 : Bd ρ p.G0 0 (32 * m) := .int _ (by rw [G0, abs_le]; push_cast; /-> ⊢ -(32 * m) ≤ 32 * (↑p.g0 + ↑p.g3) ∧ 32 * (↑p.g0 + ↑p.g3) ≤ 32 * m -/ constructor <;> linarith)
  have g1 : Bd ρ p.G1 0 (16 * m) := .int _ (by rw [G1, abs_le]; push_cast; /-> ⊢ -(16 * m) ≤ 16 * (↑p.g3 - ↑p.g0) ∧ 16 * (↑p.g3 - ↑p.g0) ≤ 16 * m -/ constructor <;> linarith)
  have g2 : Bd ρ p.G2 0 (6 * m) := .int _ (by rw [G2, abs_le]; push_cast; /-> ⊢ -(6 * m) ≤ 6 * (↑p.g0 + ↑p.g3) - 2 * (↑p.g1 + ↑p.g2) ∧ 6 * (↑p.g0 + ↑p.g3) - 2 * (↑p.g1 + ↑p.g2) ≤ 6 * m -/ constructor <;> linarith)
  have g3 : Bd ρ p.G3 0 m := .int _ (by rw [G3, abs_le]; push_cast; /-> ⊢ -m ≤ ↑p.g3 + ↑p.g1 - (↑p.g0 + ↑p.g2) ∧ ↑p.g3 + ↑p.g1 - (↑p.g0 + ↑p.g2) ≤ m -/ constructor <;> linarith)
  have s := (x.mul x).sub (.num 4)
  --> s : Bd ρ (X * X - OfNat.ofNat 4) (max (1 + 1) 0) (2 * ρ * (2 * ρ) + ↑4)
  have m0 := g3.nonneg
  --> m0 : 0 ≤ m
  have l (k) (h : k ≤ 4) : ρ ^ k * m ≤ ρ ^ 4 * m := mul_le_mul_of_nonneg_right (pow_le_pow_right₀ hρ.out h) m0
  refine ⟨((g0.add (g1.mul x)).add (((g2.add (g3.mul x)).add (s.mul b0)).mul s)).mono (by omega) ?_,
    (((g1.add (.mul (.num 8) g3)).add ((Bd.mul (.num 2) g2).mul x)).add ((((Bd.mul (.num 3) g3).add ((Bd.mul (.num 4) x).mul b0)).add b1).mul s)).mono (by omega) ?_,
    ((((Bd.mul (.num 2) g2).add (((Bd.mul (.num 12) s).add (.num 32)).mul b0)).add (((Bd.mul (.num 6) g3).add (.mul (.num 7) b1)).mul x)).add (s.mul b2)).mono (by omega) ?_⟩ <;>
  push_cast <;> linarith only [l 0 (by omega), l 1 (by omega), l 2 (by omega), l 3 (by omega), m0]

lemma bdRS {ρ m U : ℝ} [hρ : Fact (1 ≤ ρ)] (h : Bd ρ p.P0 (p.n + 4) m ∧ Bd ρ p.P1 (p.n + 4) m ∧ Bd ρ p.P2 (p.n + 4) m)
    (ab : |(p.a : ℝ)| ≤ |(p.b : ℝ)|) (hU : U = |(p.b : ℝ)| + |(p.t : ℝ)| * (2 * ρ)) :
    Bd ρ p.R (3 * p.n + 20) (|(p.A : ℝ)| * 21 * U ^ 5 * m + U * m * (|(p.C : ℝ)| + |(p.B : ℝ)| * (U ^ 3 * m) ^ 2)) ∧
    Bd ρ p.S (4 * p.n + 26) (|(p.A : ℝ)| * 32 * U ^ 8 * m ^ 2 + U ^ 4 * m ^ 2 * (2 * |(p.C : ℝ)| + |(p.B : ℝ)| * (U ^ 3 * m) ^ 2)) := by
  obtain ⟨p0, p1, p2⟩ := h
  --> p0 : Bd ρ p.P0 (p.n + 4) m;  p1 : Bd ρ p.P1 (p.n + 4) m;  p2 : Bd ρ p.P2 (p.n + 4) m
  have x : Bd ρ X 1 (2 * ρ) := by simpa using Bd.ch (ρ := ρ) 1
  have i (a : ℤ) := Bd.int (ρ := ρ) a le_rfl
  --> i : ∀ (a : ℤ), Bd ρ (↑a) 0 |↑a|
  have u : Bd ρ p.u 1 U := ((i _).sub ((i _).mul x)).mono (by omega) hU.ge
  have v : Bd ρ p.v 1 U := ((i _).add ((i _).mul x)).mono (by omega) (by linarith)
  have j : Bd ρ p.j 1 U := by unfold Piece.j; /-> ⊢ Bd ρ (if p.first = true then p.u else p.v) 1 U -/ split_ifs <;> assumption
  have t : Bd ρ p.t 0 U := .int _ (by nlinarith [abs_nonneg (p.b : ℝ), abs_nonneg (p.t : ℝ), hρ.out])
  have q1 := (u.mul p1).sub ((Bd.mul (.num 3) t).mul p0)
  --> q1 : Bd ρ (p.u * p.P1 - OfNat.ofNat 3 * ↑p.t * p.P0) (max (1 + (p.n + 4)) (0 + 0 + (p.n + 4))) (U * m + ↑3 * U * m)
  have Q := ((u.mul u).mul u).mul p0
  --> Q : Bd ρ (p.u * p.u * p.u * p.P0) (1 + 1 + 1 + (p.n + 4)) (U * U * U * m)
  have Q1 := (u.mul u).mul q1
  --> Q1 : Bd ρ (p.u * p.u * (p.u * p.P1 - OfNat.ofNat 3 * ↑p.t * p.P0)) (1 + 1 + max (1 + (p.n + 4)) (0 + 0 + (p.n + 4))) (U * U * (U * m + ↑3 * U * m))
  have l := (u.mul u).mul (((t.mul (u.sub (.mul (.num 3) v))).mul q1).add ((u.mul v).mul ((u.mul p2).sub ((Bd.mul (.num 4) t).mul p1))))
  --> l : Bd ρ (p.u * p.u * (↑p.t * (p.u - OfNat.ofNat 3 * p.v) * (p.u * p.P1 - OfNat.ofNat 3 * ↑p.t * p.P0) + p.u * p.v * (p.u * p.P2 - OfNat.ofNat 4 * ↑p.t * p.P1))) (1 + 1 + max (0 + max 1 (0 + 1) + max (1 + (p.n + 4)) (0 + 0 + (p.n + 4))) (1 + 1 + max (1 + (p.n + 4)) (0 + 0 + (p.n + 4)))) (U * U * (U * (U + ↑3 * U) * (U * m + ↑3 * U * m) + U * U * (U * m + ↑4 * U * m)))
  exact ⟨(((i _).mul l).add ((j.mul p0).mul (((Q.mul Q).mul (i _)).sub (i _)))).mono (by omega) (le_of_eq (by ring)),
    ((((Bd.mul (.num 2) (i _)).mul (u.mul v)).mul (Q1.mul Q1)).add (((j.mul p0).mul Q).mul ((Bd.mul (.num 2) (i _)).sub ((Q.mul Q).mul (i _))))).mono
      (by omega) (le_of_eq (by ring))⟩

lemma H0_le {x h : ℝ} (hx : x ∈ Set.Icc (-2) 2) (hh : ∑ k ∈ range p.n, |(p.c k : ℝ)| * (if k = 0 then 1 else 2) ≤ h) : |aeval x p.H0| ≤ h := by
  rw [H0, map_sum]
  --> ⊢ |∑ x_1 ∈ range p.n, (aeval x) (p.c x_1 • Bs x_1)| ≤ h
  exact (abs_sum_le_sum_abs _ _).trans ((sum_le_sum fun k _ => by rw [map_zsmul, zsmul_eq_mul]; exact abs_mul_le le_rfl (by split_ifs with e; exacts [by simp [Bs, e], Bs_abs hx k])).trans hh)

lemma range_ge {x lo h : ℝ} (hx : x ∈ Set.Icc (-2) 2) (hh : ∑ k ∈ range p.n, |(p.c k : ℝ)| * (if k = 0 then 1 else 2) ≤ h)
    (hg : (lo + 16 * h ≤ 64 * p.g0 ∧ lo + 16 * h ≤ 64 * p.g3) ∧ (lo + 16 * h ≤ 16 * (p.g0 + p.g1) ∧ lo + 16 * h ≤ 16 * (p.g2 + p.g3)) ∧
      lo + 16 * h ≤ 32 / 3 * (p.g1 + p.g2)) : lo ≤ aeval x p.P0 := by
  have s : |x * x - 4| ≤ 4 := abs_le.2 ⟨by nlinarith, by nlinarith [hx.1, hx.2]⟩
  have l : 0 ≤ 2 - x := by linarith [hx.2]
  have r : 0 ≤ 2 + x := by linarith [hx.1]
  have k {a b : ℝ} (h : a ≤ b) (i j : ℕ) := mul_le_mul_of_nonneg_left h (mul_nonneg (pow_nonneg l i) (pow_nonneg r j))
  --> k : ∀ {a b : ℝ}, a ≤ b → ∀ (i j : ℕ), (2 - x) ^ i * (2 + x) ^ j * a ≤ (2 - x) ^ i * (2 + x) ^ j * b
  simp [P0, G0, G1, G2, G3, map_ofNat]
  --> ⊢ lo ≤ 32 * (↑p.g0 + ↑p.g3) + 16 * (↑p.g3 - ↑p.g0) * x + (6 * (↑p.g0 + ↑p.g3) - 2 * (↑p.g1 + ↑p.g2) + (↑p.g3 + ↑p.g1 - (↑p.g0 + ↑p.g2)) * x + (x * x - 4) * (aeval x) p.H0) * (x * x - 4)
  linarith only [k hg.1.1 4 0, k hg.1.2 0 4, k hg.2.1.1 3 1, k hg.2.1.2 1 3, k hg.2.2 2 2, (abs_le.1 (abs_mul_le s (abs_mul_le s (p.H0_le hx hh)))).1]

lemma range_le {x lo hi h : ℝ} (hx : x ∈ Set.Icc (-2) 2) (hh : ∑ k ∈ range p.n, |(p.c k : ℝ)| * (if k = 0 then 1 else 2) ≤ h)
    (hg : ∀ g ∈ [(p.g0 : ℝ), p.g1 / 3, p.g2 / 3, p.g3], lo ≤ 64 * g - 16 * h ∧ 64 * g + 16 * h ≤ hi) : lo ≤ aeval x p.P0 ∧ aeval x p.P0 ≤ hi := by
  have b := p.H0_le hx hh
  --> b : |(aeval x) p.H0| ≤ h
  have s : |x * x - 4| ≤ 4 := abs_le.2 ⟨by nlinarith, by nlinarith [hx.1, hx.2]⟩
  have b2 := abs_le.1 (abs_mul_le s (abs_mul_le s b))
  --> b2 : -(4 * (4 * h)) ≤ (x * x - 4) * ((x * x - 4) * (aeval x) p.H0) ∧ (x * x - 4) * ((x * x - 4) * (aeval x) p.H0) ≤ 4 * (4 * h)
  have l : 0 ≤ 2 - x := by linarith [hx.2]
  have r : 0 ≤ 2 + x := by linarith [hx.1]
  have k (g) (m) (i j : ℕ) := And.intro (mul_le_mul_of_nonneg_left (hg g m).1 (mul_nonneg (pow_nonneg l i) (pow_nonneg r j)))
    (mul_le_mul_of_nonneg_left (hg g m).2 (mul_nonneg (pow_nonneg l i) (pow_nonneg r j)))
  --> k : ∀ g ∈ [↑p.g0, ↑p.g1 / 3, ↑p.g2 / 3, ↑p.g3], ∀ (i j : ℕ), (2 - x) ^ i * (2 + x) ^ j * lo ≤ (2 - x) ^ i * (2 + x) ^ j * (64 * g - 16 * h) ∧ (2 - x) ^ i * (2 + x) ^ j * (64 * g + 16 * h) ≤ (2 - x) ^ i * (2 + x) ^ j * hi
  have k0 := k p.g0 (by simp) 3 0
  --> k0 : (2 - x) ^ 3 * (2 + x) ^ 0 * lo ≤ (2 - x) ^ 3 * (2 + x) ^ 0 * (64 * ↑p.g0 - 16 * h) ∧ (2 - x) ^ 3 * (2 + x) ^ 0 * (64 * ↑p.g0 + 16 * h) ≤ (2 - x) ^ 3 * (2 + x) ^ 0 * hi
  have k1 := k (p.g1 / 3) (by simp) 2 1
  --> k1 : (2 - x) ^ 2 * (2 + x) ^ 1 * lo ≤ (2 - x) ^ 2 * (2 + x) ^ 1 * (64 * (↑p.g1 / 3) - 16 * h) ∧ (2 - x) ^ 2 * (2 + x) ^ 1 * (64 * (↑p.g1 / 3) + 16 * h) ≤ (2 - x) ^ 2 * (2 + x) ^ 1 * hi
  have k2 := k (p.g2 / 3) (by simp) 1 2
  --> k2 : (2 - x) ^ 1 * (2 + x) ^ 2 * lo ≤ (2 - x) ^ 1 * (2 + x) ^ 2 * (64 * (↑p.g2 / 3) - 16 * h) ∧ (2 - x) ^ 1 * (2 + x) ^ 2 * (64 * (↑p.g2 / 3) + 16 * h) ≤ (2 - x) ^ 1 * (2 + x) ^ 2 * hi
  have k3 := k p.g3 (by simp) 0 3
  --> k3 : (2 - x) ^ 0 * (2 + x) ^ 3 * lo ≤ (2 - x) ^ 0 * (2 + x) ^ 3 * (64 * ↑p.g3 - 16 * h) ∧ (2 - x) ^ 0 * (2 + x) ^ 3 * (64 * ↑p.g3 + 16 * h) ≤ (2 - x) ^ 0 * (2 + x) ^ 3 * hi
  simp [P0, G0, G1, G2, G3, map_ofNat]
  --> ⊢ lo ≤ 32 * (↑p.g0 + ↑p.g3) + 16 * (↑p.g3 - ↑p.g0) * x + (6 * (↑p.g0 + ↑p.g3) - 2 * (↑p.g1 + ↑p.g2) + (↑p.g3 + ↑p.g1 - (↑p.g0 + ↑p.g2)) * x + (x * x - 4) * (aeval x) p.H0) * (x * x - 4) ∧ 32 * (↑p.g0 + ↑p.g3) + 16 * (↑p.g3 - ↑p.g0) * x + (6 * (↑p.g0 + ↑p.g3) - 2 * (↑p.g1 + ↑p.g2) + (↑p.g3 + ↑p.g1 - (↑p.g0 + ↑p.g2)) * x + (x * x - 4) * (aeval x) p.H0) * (x * x - 4) ≤ hi
  constructor <;> linarith only [k0, k1, k2, k3, b2]

end Piece

lemma seg_of_param {φ w q q' f f' : ℝ → ℝ} {δ S ε : ℝ} (dφ : ∀ x ∈ Set.Icc (-2) 2, HasDerivAt φ (w x) x) (cw : ContinuousOn w (Set.Icc (-2) 2))
    (pos : ∀ x ∈ Set.Icc (-2) 2, 0 < w x) (dq : ∀ x, HasDerivAt q (q' x) x) (cq : Continuous q') (df : ∀ x, HasDerivAt f (f' x) x)
    (flux : ∀ x ∈ Set.Icc (-2) 2, φ x * (q' x * (w x)⁻¹) = f x) (res : ∀ x ∈ Set.Icc (-2) 2, |f' x - (q x - q x ^ 3) * w x| ≤ δ * w x)
    (act : |(∫ x in -2..2, (f x * q' x + (q x ^ 2 - q x ^ 4 / 2) * w x)) - S| ≤ ε) :
    ∃ Q Q', Seg δ (φ (-2)) (φ 2) S ε Q Q' ∧ (∀ x ∈ Set.Icc (-2) 2, Q (φ x) = q x ∧ φ x * Q' (φ x) = f x) ∧
      ∀ y ∈ Set.Icc (φ (-2)) (φ 2), ∃ x ∈ Set.Icc (-2) 2, Q y = q x := by
  have le : (-2 : ℝ) ≤ 2 := by norm_num
  obtain ⟨τ, τ', dτ, cτ', l, inv, onto⟩ := inverse_fun le dφ cw pos
  --> τ τ' : ℝ → ℝ;  dτ : ∀ (y : ℝ), HasDerivAt τ (τ' y) y;  cτ' : Continuous τ';  l : φ (-2) ≤ φ 2
  --> inv : ∀ x ∈ Set.Icc (-2) 2, τ (φ x) = x ∧ τ' (φ x) = (w x)⁻¹
  --> onto : ∀ y ∈ Set.Icc (φ (-2)) (φ 2), ∃ x ∈ Set.Icc (-2) 2, φ x = y
  have cτ := cont_of_deriv dτ
  --> cτ : Continuous τ
  have cq0 := cont_of_deriv dq
  --> cq0 : Continuous q
  refine ⟨fun y => q (τ y), fun y => q' (τ y) * τ' y, ⟨l, fun y => (dq _).comp y (dτ y), by fun_prop, fun y hy => ?_, ?_⟩,
    fun x hx => by simp only [inv x hx, flux x hx, and_self], fun y hy => ?_⟩
  --> y : ℝ;  hy : y ∈ Set.Icc (φ (-2)) (φ 2)
  --> ⊢ |y * (q' (τ y) * τ' y) - φ (-2) * (q' (τ (φ (-2))) * τ' (φ (-2))) - ∫ (x : ℝ) in φ (-2)..y, q (τ x) - q (τ x) ^ 3| ≤ δ * (y - φ (-2))
  · obtain ⟨x, hx, rfl⟩ := onto y hy
    --> x : ℝ;  hx : x ∈ Set.Icc (-2) 2;  hy : φ x ∈ Set.Icc (φ (-2)) (φ 2)
    --> ⊢ |φ x * (q' (τ (φ x)) * τ' (φ x)) - … - ∫ (x : ℝ) in φ (-2)..φ x, q (τ x) - q (τ x) ^ 3| ≤ δ * (φ x - φ (-2))
    simp only [inv x hx, flux x hx, inv _ ⟨le_rfl, le⟩, flux _ ⟨le_rfl, le⟩]
    --> ⊢ |f x - f (-2) - ∫ (x : ℝ) in φ (-2)..φ x, q (τ x) - q (τ x) ^ 3| ≤ δ * (φ x - φ (-2))
    have d (x) (hx) := ((df x).sub_const (f (-2))).sub ((prim_deriv (f := fun y => q (τ y) - q (τ y) ^ 3) (by fun_prop) (φ (-2)) _).comp x (dφ x hx))
    --> d : ∀ x ∈ Set.Icc (-2) 2, HasDerivAt ((fun x => f x - f (-2)) - (fun y => ∫ (x : ℝ) in φ (-2)..y, q (τ x) - q (τ x) ^ 3) ∘ φ) (f' x - (q (τ (φ x)) - q (τ (φ x)) ^ 3) * w x) x
    have e (x) (hx) := ((dφ x hx).sub_const (φ (-2))).const_mul δ
    --> e : ∀ x ∈ Set.Icc (-2) 2, HasDerivAt (fun y => δ * (φ y - φ (-2))) (δ * w x) x
    exact image_norm_le_of_norm_deriv_right_le_deriv_boundary' (HasDerivAt.continuousOn d) (fun x hx => (d x (Set.Ico_subset_Icc_self hx)).hasDerivWithinAt)
      (by simp) (HasDerivAt.continuousOn e) (fun x hx => (e x (Set.Ico_subset_Icc_self hx)).hasDerivWithinAt)
      (fun x hx => by simpa [inv x (Set.Ico_subset_Icc_self hx)] using res x (Set.Ico_subset_Icc_self hx)) hx
  --> ⊢ |(∫ (x : ℝ) in φ (-2)..φ 2, x * (q' (τ x) * τ' x) ^ 2 + q (τ x) ^ 2 - q (τ x) ^ 4 / 2) - S| ≤ ε
  · rw [← intervalIntegral.integral_comp_mul_deriv (f' := w) (by rwa [Set.uIcc_of_le le]) (by rwa [Set.uIcc_of_le le]) (by fun_prop)]
    --> ⊢ |(∫ (x : ℝ) in -2..2, ((fun x => …) ∘ φ) x * w x) - S| ≤ ε
    refine le_of_eq_of_le (congrArg (|· - S|) (intervalIntegral.integral_congr fun x hx => ?_)) act
    --> x : ℝ;  hx : x ∈ Set.uIcc (-2) 2  ⊢ … = f x * q' x + (q x ^ 2 - q x ^ 4 / 2) * w x
    rw [Set.uIcc_of_le le] at hx
    --> hx : x ∈ Set.Icc (-2) 2
    have := pos x hx
    --> this : 0 < w x
    simp only [Function.comp, inv x hx, ← flux x hx]; field_simp; /-> ⊢ (φ x * q' x ^ 2 + w x ^ 2 * q x ^ 2) * 2 - w x ^ 2 * q x ^ 4 = φ x * q' x ^ 2 * 2 + w x ^ 2 * q x ^ 2 * (2 - q x ^ 2) -/ ring
  --> y : ℝ;  hy : y ∈ Set.Icc (φ (-2)) (φ 2)  ⊢ ∃ x ∈ Set.Icc (-2) 2, (fun y => q (τ y)) y = q x
  · obtain ⟨x, hx, rfl⟩ := onto y hy
    --> x : ℝ;  hx : x ∈ Set.Icc (-2) 2;  hy : φ x ∈ Set.Icc (φ (-2)) (φ 2)
    --> ⊢ ∃ x_1 ∈ Set.Icc (-2) 2, (fun y => q (τ y)) (φ x) = q x_1
    exact ⟨x, hx, by simp only [inv x hx]⟩

lemma Piece.seg (p : Piece) {cn cd κ Λ δ S ε U V : ℝ} (t0 : (0 : ℝ) < p.t) (hV : V = p.b - 2 * p.t) (hU : U = p.b + 2 * p.t) (V1 : 1 ≤ V)
    (cn0 : 0 < cn) (cd0 : 0 < cd) (Λ0 : 0 < Λ) (δ0 : 0 < δ) (ha : (p.a : ℝ) = if p.first then 2 * (p.t : ℝ) else p.b)
    (hκ : κ = if p.first then (p.t : ℝ) * (2 * p.t + p.b) else 4 * p.t * p.b) (hA : p.A = cd * Λ ^ 2) (hB : p.B = cn * κ ^ 2) (hC : p.C = cn * κ ^ 2 * Λ ^ 2)
    (res : ∀ x ∈ Set.Icc (-2 : ℝ) 2, |aeval x p.R| * U ^ 3 ≤ δ * cn * κ ^ 2 * Λ ^ 3)
    (act : |(∫ x in (-2 : ℝ)..2, aeval x p.S) / (2 * κ * cd * Λ ^ 4) - S| ≤ ε) {l r : ℝ}
    (hl : l = if p.first then 0 else cn / cd * (V / U) ^ 2) (hr : r = cn / cd * if p.first then 4 * p.t / V else (U / V) ^ 2) :
    ∃ Q Q', Seg δ l r S ε Q Q' ∧ Q l = 64 * U ^ 3 * p.g0 / Λ ∧ Q r = 64 * V ^ 3 * p.g3 / Λ ∧
      l * Q' l = 16 * U ^ 3 * (p.a - 2 * p.t) * (U * p.g1 - (3 * U + 12 * p.t) * p.g0) / (κ * Λ) ∧
      r * Q' r = 16 * V ^ 3 * (p.a + 2 * p.t) * ((3 * V - 12 * p.t) * p.g3 - V * p.g2) / (κ * Λ) ∧
      ∀ y ∈ Set.Icc l r, ∃ x ∈ Set.Icc (-2 : ℝ) 2, ∃ u ∈ Set.Icc V U, Q y = aeval x p.P0 * u ^ 3 / Λ := by
  have b0 : (0 : ℝ) < p.b := by linarith
  have κ0 : 0 < κ := by rw [hκ]; /-> ⊢ 0 < if p.first = true then ↑p.t * (2 * ↑p.t + ↑p.b) else 4 * ↑p.t * ↑p.b -/ positivity
  have uI (x : ℝ) (hx : x ∈ Set.Icc (-2) 2) : p.b - p.t * x ∈ Set.Icc V U := ⟨by nlinarith [hx.2], by nlinarith [hx.1]⟩
  have u0 (x : ℝ) (hx : x ∈ Set.Icc (-2) 2) : 0 < p.b - p.t * x := by linarith [(uI x hx).1]
  have j1 (x : ℝ) (hx : x ∈ Set.Icc (-2) 2) : 1 ≤ aeval x p.j := by
    by_cases h : p.first <;> simp [j, u, v, ha, h] <;> nlinarith [hx.1, hx.2]
  have eu (x : ℝ) : aeval x p.u = p.b - p.t * x := by simp [u]
  have eQ (x : ℝ) : aeval x p.Q = aeval x p.P0 * (p.b - p.t * x) ^ 3 := by simp [Q, eu]; /-> ⊢ (↑p.b - ↑p.t * x) * (↑p.b - ↑p.t * x) * (↑p.b - ↑p.t * x) * (aeval x) p.P0 = … -/ ring
  set φ := fun x : ℝ => cn / cd * aeval x (p.v * p.j) / aeval x (p.u ^ 2) with hφ
  obtain ⟨Q, Q', s, val, onto⟩ := seg_of_param (φ := φ) (δ := δ) (S := S) (ε := ε) (w := fun x => cn / cd * κ * aeval x p.j / (p.b - p.t * x) ^ 3)
    (fun x hx => (((Polynomial.hasDerivAt_aeval _ x).const_mul _).div (Polynomial.hasDerivAt_aeval _ x) (by simp [eu, (u0 x hx).ne'])).congr_deriv (by
      --> x : ℝ;  hx : x ∈ Set.Icc (-2) 2
      --> ⊢ (cn / cd * (aeval x) (derivative (p.v * p.j)) * (aeval x) (p.u ^ 2) - cn / cd * (aeval x) (p.v * p.j) * (aeval x) (derivative (p.u ^ 2))) / (aeval x) (p.u ^ 2) ^ 2 = cn / cd * κ * (aeval x) p.j / (↑p.b - ↑p.t * x) ^ 3
      have := u0 x hx
      --> this : 0 < ↑p.b - ↑p.t * x
      rw [map_pow, eu, div_eq_div_iff (by positivity) (by positivity)]
      --> ⊢ (… * (↑p.b - ↑p.t * x) ^ 2 - …) * (↑p.b - ↑p.t * x) ^ 3 = cn / cd * κ * (aeval x) p.j * ((↑p.b - ↑p.t * x) ^ 2) ^ 2
      by_cases h : p.first <;> simp [j, u, v, ha, h, hκ, sq] <;> ring))
    (.div (by fun_prop) (by fun_prop) fun x hx => (pow_pos (u0 x hx) 3).ne') (fun x hx => by have := u0 x hx; have := j1 x hx; /-> x : ℝ;  hx : x ∈ Set.Icc (-2) 2;  this✝ : 0 < ↑p.b - ↑p.t * x;  this : 1 ≤ (aeval x) p.j  ⊢ 0 < cn / cd * κ * (aeval x) p.j / (↑p.b - ↑p.t * x) ^ 3 -/ positivity)
    (fun x => (p.Q.hasDerivAt_aeval x).div_const Λ) (by fun_prop) (fun x => ((p.u * p.v * p.Q1).hasDerivAt_aeval x).div_const (κ * Λ))
    (fun x hx => by
      --> x : ℝ;  hx : x ∈ Set.Icc (-2) 2
      --> ⊢ φ x * ((aeval x) (derivative p.Q) / Λ * (cn / cd * κ * (aeval x) p.j / (↑p.b - ↑p.t * x) ^ 3)⁻¹) = (aeval x) (p.u * p.v * p.Q1) / (κ * Λ)
      have := u0 x hx; have := j1 x hx
      --> this✝ : 0 < ↑p.b - ↑p.t * x;  this : 1 ≤ (aeval x) p.j
      simp only [hφ, dQ, map_mul, map_pow, eu]; generalize (p.b - p.t * x : ℝ) = u at *; /-> u : ℝ;  this : 0 < u  ⊢ cn / cd * ((aeval x) p.v * (aeval x) p.j) / u ^ 2 * ((aeval x) p.Q1 / Λ * (cn / cd * κ * (aeval x) p.j / u ^ 3)⁻¹) = u * (aeval x) p.v * (aeval x) p.Q1 / (κ * Λ) -/ field_simp)
    (fun x hx => by
      --> x : ℝ;  hx : x ∈ Set.Icc (-2) 2
      --> ⊢ |(aeval x) (derivative (p.u * p.v * p.Q1)) / (κ * Λ) - ((aeval x) p.Q / Λ - ((aeval x) p.Q / Λ) ^ 3) * (cn / cd * κ * (aeval x) p.j / (↑p.b - ↑p.t * x) ^ 3)| ≤ δ * (cn / cd * κ * (aeval x) p.j / (↑p.b - ↑p.t * x) ^ 3)
      have a := u0 x hx; have b := j1 x hx; have c := (uI x hx).2
      --> a : 0 < ↑p.b - ↑p.t * x;  b : 1 ≤ (aeval x) p.j;  c : ↑p.b - ↑p.t * x ≤ U
      have e : aeval x p.lin / (κ * Λ) - (aeval x p.Q / Λ - (aeval x p.Q / Λ) ^ 3) * (cn / cd * κ * aeval x p.j / (p.b - p.t * x) ^ 3) =
          aeval x p.R / (κ * cd * Λ ^ 3) := by
        simp [R, eQ, hA, hB, hC]; generalize (p.b - p.t * x : ℝ) = u at *; field_simp; /-> u : ℝ;  a : 0 < u;  c : u ≤ U  ⊢ (aeval x) p.lin * Λ ^ 2 * cd - κ ^ 2 * (aeval x) p.P0 * (Λ ^ 2 - (aeval x) p.P0 ^ 2 * u ^ 6) * cn * (aeval x) p.j = (aeval x) p.lin * Λ ^ 2 * cd + κ ^ 2 * (aeval x) p.P0 * cn * (aeval x) p.j * ((aeval x) p.P0 ^ 2 * u ^ 6 - Λ ^ 2) -/ ring
      rw [dF, e, abs_div, abs_of_pos (a := κ * cd * Λ ^ 3) (by positivity)]
      --> ⊢ |(aeval x) p.R| / (κ * cd * Λ ^ 3) ≤ δ * (cn / cd * κ * (aeval x) p.j / (↑p.b - ↑p.t * x) ^ 3)
      generalize (p.b - p.t * x : ℝ) = u at a c
      --> u : ℝ;  a : 0 < u;  c : u ≤ U
      --> ⊢ |(aeval x) p.R| / (κ * cd * Λ ^ 3) ≤ δ * (cn / cd * κ * (aeval x) p.j / u ^ 3)
      have : |aeval x p.R| * u ^ 3 ≤ δ * cn * κ ^ 2 * Λ ^ 3 * aeval x p.j :=
        le_trans (by gcongr) ((res x hx).trans (le_mul_of_one_le_right (by positivity) b))
      field_simp; /-> ⊢ |(aeval x) p.R| * u ^ 3 ≤ κ ^ 2 * Λ ^ 3 * δ * cn * (aeval x) p.j -/ linarith)
    (by
      --> ⊢ |(∫ (x : ℝ) in -2..2, (aeval x) (p.u * p.v * p.Q1) / (κ * Λ) * ((aeval x) (derivative p.Q) / Λ) + (((aeval x) p.Q / Λ) ^ 2 - ((aeval x) p.Q / Λ) ^ 4 / 2) * (cn / cd * κ * (aeval x) p.j / (↑p.b - ↑p.t * x) ^ 3)) - S| ≤ ε
      rw [← intervalIntegral.integral_div] at act
      --> act : |(∫ (x : ℝ) in -2..2, (aeval x) p.S / (2 * κ * cd * Λ ^ 4)) - S| ≤ ε
      refine le_of_eq_of_le (congrArg (|· - S|) (intervalIntegral.integral_congr fun x hx => ?_)) act
      --> x : ℝ;  hx : x ∈ Set.uIcc (-2) 2  ⊢ … = (aeval x) p.S / (2 * κ * cd * Λ ^ 4)
      have := u0 x (by simpa using hx)
      --> this : 0 < ↑p.b - ↑p.t * x
      simp [Piece.S, dQ, eQ, hA, hB, hC, map_ofNat]; generalize (p.b - p.t * x : ℝ) = u at *; /-> u : ℝ;  this : 0 < u  ⊢ (long) -/ field_simp)
  --> Q Q' : ℝ → ℝ;  s : Seg δ (φ (-2)) (φ 2) S ε Q Q'
  --> val : ∀ x ∈ Set.Icc (-2) 2, Q (φ x) = (aeval x) p.Q / Λ ∧ φ x * Q' (φ x) = (aeval x) (p.u * p.v * p.Q1) / (κ * Λ)
  --> onto : ∀ y ∈ Set.Icc (φ (-2)) (φ 2), ∃ x ∈ Set.Icc (-2) 2, Q y = (aeval x) p.Q / Λ
  have V0 : 0 < V := by linarith
  have U0 : 0 < U := by linarith
  have el : φ (-2) = l := by
    by_cases h : p.first <;> simp [hφ, hl, j, u, v, h, ha, mul_comm (p.t : ℝ) 2, ← sub_eq_add_neg, ← hU, ← hV]
    --> h : ¬p.first = true  ⊢ cn / cd * (V * V) / U ^ 2 = cn / cd * (V / U) ^ 2
    field_simp
  have er : φ 2 = r := by
    by_cases h : p.first <;> simp [hφ, hr, j, u, v, h, ha, mul_comm (p.t : ℝ) 2, ← hU, ← hV] <;> field_simp
    --> h : p.first = true  ⊢ 2 * (1 + 1) = 4
    norm_num
  have vl := val (-2) (by norm_num)
  --> vl : Q (φ (-2)) = (aeval (-2)) p.Q / Λ ∧ φ (-2) * Q' (φ (-2)) = (aeval (-2)) (p.u * p.v * p.Q1) / (κ * Λ)
  have vr := val 2 (by norm_num)
  --> vr : Q (φ 2) = (aeval 2) p.Q / Λ ∧ φ 2 * Q' (φ 2) = (aeval 2) (p.u * p.v * p.Q1) / (κ * Λ)
  simp only [el, er] at s onto vl vr
  --> s : Seg δ l r S ε Q Q';  onto : ∀ y ∈ Set.Icc l r, ∃ x ∈ Set.Icc (-2) 2, Q y = (aeval x) p.Q / Λ
  --> vl : Q l = (aeval (-2)) p.Q / Λ ∧ l * Q' l = (aeval (-2)) (p.u * p.v * p.Q1) / (κ * Λ)
  --> vr : Q r = (aeval 2) p.Q / Λ ∧ r * Q' r = (aeval 2) (p.u * p.v * p.Q1) / (κ * Λ)
  refine ⟨Q, Q', s, vl.1.trans ?_, vr.1.trans ?_, vl.2.trans ?_, vr.2.trans ?_, fun y hy => ?_⟩
  rotate_right
  --> y : ℝ;  hy : y ∈ Set.Icc l r
  · obtain ⟨x, hx, e⟩ := onto y hy
    --> x : ℝ;  hx : x ∈ Set.Icc (-2) 2;  e : Q y = (aeval x) p.Q / Λ
    exact ⟨x, hx, _, uI x hx, by rw [e, eQ]⟩
  --> ⊢ (aeval (-2)) p.Q / Λ = 64 * U ^ 3 * ↑p.g0 / Λ
  all_goals simp only [Piece.Q, Q1, q1, P0, P1, u, v, map_mul, map_add, map_sub, map_intCast, map_ofNat, aeval_X, hU, hV]
  --> ⊢ (↑p.b - ↑p.t * -2) * (↑p.b - ↑p.t * -2) * (↑p.b - ↑p.t * -2) * (↑p.G0 + ↑p.G1 * -2 + (↑p.G2 + ↑p.G3 * -2 + (-2 * -2 - 4) * (aeval (-2)) p.H0) * (-2 * -2 - 4)) / Λ = 64 * (↑p.b + 2 * ↑p.t) ^ 3 * ↑p.g0 / Λ
  all_goals simp only [G0, G1, G2, G3]; push_cast; ring

end Cheb

/-! ## The modular computation in numerics.py is that quadrature -/
noncomputable section Residues
open Polynomial Finset Numerics

def big (i : ℕ) : ℕ := ∑ l ∈ range (dlen i), dat (doff i + l) * 1073741824 ^ l

lemma bigr_eq (i : ℕ) : bigr i = big i := by simp [bigr, big]

lemma bigm_eq (q i : ℕ) : (bigm q i : ZMod q) = big i := by
  have this (o l acc) : (horner q o l acc : ZMod q) = acc * 1073741824 ^ l + ∑ l ∈ range l, (dat (o + l) : ZMod q) * 1073741824 ^ l := by
    induction l generalizing acc with
    --> ⊢ ↑(horner q o 0 acc) = ↑acc * 1073741824 ^ 0 + ∑ l ∈ range 0, ↑(dat (o + l)) * 1073741824 ^ l
    | zero => rw [horner]; /-> ⊢ ↑(if 0 = 0 then acc else horner q o (0 - 1) ((acc * 1073741824 + dat (o + (0 - 1))) % q)) = … -/ simp
    --> ih : ∀ (acc : ℕ), ↑(horner q o l acc) = ↑acc * 1073741824 ^ l + ∑ l ∈ range l, ↑(dat (o + l)) * 1073741824 ^ l
    --> ⊢ ↑(horner q o (l + 1) acc) = ↑acc * 1073741824 ^ (l + 1) + ∑ l ∈ range (l + 1), ↑(dat (o + l)) * 1073741824 ^ l
    | succ l ih => rw [horner]; simp [ih, sum_range_succ]; /-> ⊢ (↑acc * 1073741824 + ↑(dat (o + l))) * 1073741824 ^ l + ∑ l ∈ range l, ↑(dat (o + l)) * 1073741824 ^ l = ↑acc * 1073741824 ^ (l + 1) + (∑ l ∈ range l, ↑(dat (o + l)) * 1073741824 ^ l + ↑(dat (o + l)) * 1073741824 ^ l) -/ ring
  simp [bigm, big, this]

lemma pw_eq (q x e : ℕ) : (pw q x e : ZMod q) = (x : ZMod q) ^ e := by
  induction e using Nat.strong_induction_on generalizing x with | _ e ih =>
  rw [pw]
  rcases eq_or_ne e 0 with rfl | h
  · simp
  conv_rhs => rw [← Nat.div_add_mod e 2]
  rcases Nat.mod_two_eq_zero_or_one e with m | m <;> simp [h, m, ih (e / 2) (by omega)] <;> ring

lemma neg_mod (q x : ℕ) [NeZero q] : ((q - x % q : ℕ) : ZMod q) = -x := by
  rw [Nat.cast_sub (Nat.mod_lt _ (NeZero.pos q)).le]; simp

lemma ng_eq (q x : ℕ) [NeZero q] : (ng q x : ZMod q) = -x := neg_mod q x

lemma over_eq {q : ℕ} (hq : q.Prime) (f x k : ℕ) (k0 : 0 < k) (kq : k < q) (kf : k ≤ f) : (Numerics.over q x k f : ZMod q) * k = x := by
  induction f generalizing x k with
  --> kf : k ≤ 0  ⊢ ↑(«over» q x k 0) * ↑k = ↑x
  | zero => omega
  | succ f ih =>
    --> ih : ∀ (x k : ℕ), 0 < k → k < q → k ≤ f → ↑(«over» q x k f) * ↑k = ↑x;  kf : k ≤ f + 1
    --> ⊢ ↑(«over» q x k (f + 1)) * ↑k = ↑x
    rw [Numerics.over]
    --> ⊢ ↑(if f + 1 = 0 then x else if k = 1 then x else «over» q (x * (q - q / k) % q) (q % k) (f + 1 - 1)) * ↑k = ↑x
    rcases eq_or_ne k 1 with rfl | h
    --> k0 : 0 < 1;  kq : 1 < q;  kf : 1 ≤ f + 1
    --> ⊢ ↑(if f + 1 = 0 then x else if 1 = 1 then x else «over» q (x * (q - q / 1) % q) (q % 1) (f + 1 - 1)) * ↑1 = ↑x
    · simp
    --> h : k ≠ 1
    have := Fact.mk hq
    --> this : Fact (Nat.Prime q)
    have r0 : 0 < q % k := Nat.pos_of_ne_zero fun e => by have := hq.eq_one_or_self_of_dvd k (Nat.dvd_of_mod_eq_zero e); /-> e : q % k = 0;  this : k = 1 ∨ k = q  ⊢ False -/ omega
    have r1 := Nat.mod_lt q k0
    --> r1 : q % k < k
    have e := ih (x * (q - q / k) % q) (q % k) r0 (by omega) (by omega)
    --> e : ↑(«over» q (x * (q - q / k) % q) (q % k) f) * ↑(q % k) = ↑(x * (q - q / k) % q)
    have d := congrArg (Nat.cast (R := ZMod q)) (Nat.div_add_mod q k)
    --> d : ↑(k * (q / k) + q % k) = ↑q
    simp only [h, Nat.succ_ne_zero, if_false, Nat.add_sub_cancel]
    --> ⊢ ↑(«over» q (x * (q - q / k) % q) (q % k) f) * ↑k = ↑x
    refine mul_right_cancel₀ (b := ((q % k : ℕ) : ZMod q)) (by rw [Ne, ZMod.natCast_eq_zero_iff]; exact Nat.not_dvd_of_pos_of_lt r0 (by omega)) ?_
    --> ⊢ ↑(«over» q (x * (q - q / k) % q) (q % k) f) * ↑k * ↑(q % k) = ↑x * ↑(q % k)
    simp [Nat.cast_sub (Nat.div_le_self q k)] at e d
    --> e : ↑(«over» q (x * (q - q / k) % q) (q % k) f) * ↑(q % k) = -(↑x * ↑(q / k))
    --> d : ↑k * ↑(q / k) + ↑(q % k) = 0
    linear_combination k * e - x * d

/-- The two halves of a word. -/
def hf (i : Bool) (x : ℕ) : ℕ := if i then x / 4294967296 else x % 4294967296

lemma hf_pack {q : ℕ} [NeZero q] (hq : q ≤ 4294967296) (i : Bool) (x y : ℕ) :
    (hf i (x % q + 4294967296 * (y % q)) : ZMod q) = if i then (y : ZMod q) else x := by
  have := Nat.mod_lt x (NeZero.pos q)
  --> this : x % q < q
  rw [← ZMod.natCast_mod x, ← ZMod.natCast_mod y]
  --> ⊢ ↑(hf i (x % q + 4294967296 * (y % q))) = if i = true then ↑(y % q) else ↑(x % q)
  generalize x % q = a at *; generalize y % q = b
  --> a : ℕ;  this : a < q;  b : ℕ  ⊢ ↑(hf i (a + 4294967296 * b)) = if i = true then ↑b else ↑a
  cases i <;> simp only [hf, if_true, Bool.false_eq_true, if_false] <;> congr 1 <;> omega

def opw (q w e : ℕ) : ℕ := pw q w (e % 512) * pw q w (512 * (e / 512)) % q

lemma opw_eq (q w e : ℕ) : (opw q w e : ZMod q) = (w : ZMod q) ^ e := by simp [opw, pw_eq, ← pow_add, Nat.mod_add_div]

def redu (q z1 M r : ℕ) (a : ℕ → ℕ) (k : ℕ) : ℕ :=
  let z2 := z1 * z1 % q; let z3 := z1 * z2 % q; let z4 := z2 * z2 % q; let z5 := z2 * z3 % q; let z6 := z3 * z3 % q
  let z7 := z3 * z4 % q; let z8 := z4 * z4 % q; let z9 := z4 * z5 % q; let z10 := z5 * z5 % q
  let x := fun j d : ℕ => if j < r then a (k + d * M) else 0
  let g := fun h : ℕ → ℕ => (h (a k) + h (x 8 16) * z8 + h (x 9 18) * z9 + h (x 10 20) * z10) % q
  let y := if r ≤ 8 then a k else g (· % 4294967296) + 4294967296 * g (· / 4294967296)
  let f := fun h : ℕ → ℕ => (h y + h (x 1 2) * z1 + h (x 2 4) * z2 + h (x 3 6) * z3 + h (x 4 8) * z4 + h (x 5 10) * z5 + h (x 6 12) * z6 +
    h (x 7 14) * z7) % q
  f (· % 4294967296) + 4294967296 * f (· / 4294967296)

def stageF (q w M r E : ℕ) (next : (ℕ → ℕ) → ℕ → ℕ) (a : ℕ → ℕ) (e : ℕ) : ℕ :=
  let part := fun j => next (redu q (opw q w ((e + E * j) * M)) M r a) (e + E * j)
  (∑ j ∈ range r, part j % 4294967296) % q + 4294967296 * ((∑ j ∈ range r, part j / 4294967296) % q)

def leafF (q w N4 : ℕ) (pt : ℕ → ℕ → ℕ → ℕ → ℕ → ℕ → ℕ) (a : ℕ → ℕ) (e : ℕ) : ℕ :=
  let z1 := opw q w e; let zi := opw q w (N4 - e); let z2 := z1 * z1 % q; let z3 := z1 * z2 % q
  let f := fun h : ℕ → ℕ => (h (a 0) + h (a 2) * z1 + h (a 4) * z2 + h (a 6) * z3) % q
  let g := fun h : ℕ → ℕ => (h (a 1) + h (a 3) * z1 + h (a 5) * z2 + h (a 7) * z3) % q
  pt ((z1 + zi) % q) (z1 + (q - zi)) (f (· % 4294967296)) (f (· / 4294967296)) (g (· % 4294967296)) (g (· / 4294967296))

def lastF (q E : ℕ) (leaf : (ℕ → ℕ) → ℕ → ℕ) (a : ℕ → ℕ) (e : ℕ) : ℕ :=
  let f := fun h : ℕ → ℕ => (h (leaf a (e + E * 0)) + h (leaf a (e + E * 1)) + h (leaf a (e + E * 2)) + h (leaf a (e + E * 3))) % q
  f (· % 4294967296) + 4294967296 * f (· / 4294967296)

def ev {q : ℕ} (a : ℕ → ℕ) (M : ℕ) (z : ZMod q) (f : ℕ) (i : Bool) : ZMod q := ∑ k ∈ range M, (hf i (a (2 * k + f)) : ZMod q) * z ^ k

/-- `F a e` sums `Φ` over the nodes `w ^ (e + E j)`, given the coefficients `a` of four polynomials. -/
def Good {q : ℕ} (w : ℕ) (Φ : Bool → ZMod q → (ℕ → Bool → ZMod q) → ZMod q) (M E : ℕ) (F : (ℕ → ℕ) → ℕ → ℕ) : Prop :=
  (w : ZMod q) ^ (E * M) = 1 ∧ ∀ a e i, e < E → (hf i (F a e) : ZMod q) = ∑ j ∈ range M, Φ i (w ^ (e + E * j)) (ev a M ((w : ZMod q) ^ (e + E * j)))

lemma sum_blocks {R : Type} [AddCommMonoid R] (f : ℕ → R) (r M : ℕ) : ∑ k ∈ range (r * M), f k = ∑ l ∈ range M, ∑ j ∈ range r, f (r * l + j) := by
  induction M with
  | zero => simp
  | succ M ih => rw [Nat.mul_succ, sum_range_add, ih, sum_range_succ]

lemma Good.stage {q w M r E : ℕ} [NeZero q] {Φ} {next} (h : Good (q := q) w Φ M (E * r) next) (hq : q ≤ 4294967296) (hr : 0 < r ∧ r ≤ 11) :
    Good w Φ (r * M) E (stageF q w M r E next) := by
  have red (z a k i) : (hf i (redu q z M r a k) : ZMod q) = ∑ j ∈ range r, (hf i (a (k + 2 * j * M)) : ZMod q) * z ^ j := by
    simp only [redu, hf_pack hq]
    obtain ⟨r0, r1⟩ := hr
    --> r0 : 0 < r;  r1 : r ≤ 11  ⊢ (long)
    have lo (x y : ℕ) : (((x % q + 4294967296 * (y % q)) % 4294967296 : ℕ) : ZMod q) = x := hf_pack hq false x y
    have hi (x y : ℕ) : (((x % q + 4294967296 * (y % q)) / 4294967296 : ℕ) : ZMod q) = y := hf_pack hq true x y
    cases i <;> simp only [hf, if_true, Bool.false_eq_true, if_false, Nat.cast_add, Nat.cast_mul, ZMod.natCast_mod] <;> interval_cases r <;>
      simp only [Nat.reduceLeDiff, le_refl, lo, hi, Nat.cast_add, Nat.cast_mul, ZMod.natCast_mod, sum_range_succ, sum_range_zero, Nat.reduceLT, Nat.lt_irrefl, if_true, if_false, Nat.reduceMul, Nat.zero_mod, Nat.zero_div,
        Nat.cast_zero, zero_mul, add_zero] <;> ring
  refine ⟨by rw [← mul_assoc, h.1], fun a e i he => ?_⟩
  --> a : ℕ → ℕ;  e : ℕ;  i : Bool;  he : e < E
  --> ⊢ ↑(hf i (stageF q w M r E next a e)) = ∑ j ∈ range (r * M), Φ i (↑w ^ (e + E * j)) (ev a (r * M) (↑w ^ (e + E * j)))
  have : (hf i (stageF q w M r E next a e) : ZMod q) = ∑ j ∈ range r, (hf i (next (redu q (opw q w ((e + E * j) * M)) M r a) (e + E * j)) : ZMod q) := by
    simp only [stageF, hf_pack hq]; /-> ⊢ (if i = true then ↑(∑ x ∈ range r, next (redu q (opw q w ((e + E * x) * M)) M r a) (e + E * x) / 4294967296) else ↑(∑ x ∈ range r, next (redu q (opw q w ((e + E * x) * M)) M r a) (e + E * x) % 4294967296)) = … -/ cases i <;> simp [hf]
  rw [this, sum_blocks, sum_comm]
  --> ⊢ ∑ j ∈ range r, ↑(hf i (next (redu q (opw q w ((e + E * j) * M)) M r a) (e + E * j))) = ∑ y ∈ range r, ∑ x ∈ range M, Φ i (↑w ^ (e + E * (r * x + y))) (ev a (r * M) (↑w ^ (e + E * (r * x + y))))
  refine sum_congr rfl fun j hj => ?_
  --> j : ℕ;  hj : j ∈ range r
  --> ⊢ … = ∑ x ∈ range M, Φ i (↑w ^ (e + E * (r * x + j))) (ev a (r * M) (↑w ^ (e + E * (r * x + j))))
  rw [h.2 _ _ _ (by nlinarith [mem_range.1 hj])]
  --> ⊢ ∑ j_1 ∈ range M, Φ i (↑w ^ (e + E * j + E * r * j_1)) (ev … M (↑w ^ (e + E * j + E * r * j_1))) = …
  refine sum_congr rfl fun l _ => ?_
  --> l : ℕ;  x✝ : l ∈ range M
  --> ⊢ Φ i (↑w ^ (e + E * j + E * r * l)) (ev … M (↑w ^ (e + E * j + E * r * l))) = Φ i (↑w ^ (e + E * (r * l + j))) (ev a (r * M) (↑w ^ (e + E * (r * l + j))))
  rw [show e + E * (r * l + j) = e + E * j + E * r * l by ring]
  --> ⊢ … = Φ i (↑w ^ (e + E * j + E * r * l)) (ev a (r * M) (↑w ^ (e + E * j + E * r * l)))
  have z : (opw q w ((e + E * j) * M) : ZMod q) = ((w : ZMod q) ^ (e + E * j + E * r * l)) ^ M := by
    rw [opw_eq, ← mul_one (_ ^ _), ← one_pow l, ← h.1]; /-> ⊢ ↑w ^ ((e + E * j) * M) * (↑w ^ (E * r * M)) ^ l = (↑w ^ (e + E * j + E * r * l)) ^ M -/ ring
  generalize (w : ZMod q) ^ (e + E * j + E * r * l) = y at z
  --> y : ZMod q;  z : ↑(opw q w ((e + E * j) * M)) = y ^ M
  --> ⊢ Φ i y (ev (redu q (opw q w ((e + E * j) * M)) M r a) M y) = Φ i y (ev a (r * M) y)
  congr 1; ext f b
  --> f : ℕ;  b : Bool  ⊢ ev (redu q (opw q w ((e + E * j) * M)) M r a) M y f b = ev a (r * M) y f b
  simp only [ev, red, z, sum_mul]
  --> ⊢ ∑ x ∈ range M, ∑ i ∈ range r, ↑(hf b (a (2 * x + f + 2 * i * M))) * (y ^ M) ^ i * y ^ x = ∑ k ∈ range (r * M), ↑(hf b (a (2 * k + f))) * y ^ k
  rw [mul_comm r, sum_blocks, sum_comm]
  --> ⊢ ∑ y_1 ∈ range r, ∑ x ∈ range M, ↑(hf b (a (2 * x + f + 2 * y_1 * M))) * (y ^ M) ^ y_1 * y ^ x = ∑ l ∈ range r, ∑ j ∈ range M, ↑(hf b (a (2 * (M * l + j) + f))) * y ^ (M * l + j)
  refine sum_congr rfl fun t _ => sum_congr rfl fun k _ => ?_
  --> t : ℕ;  x✝¹ : t ∈ range r;  k : ℕ;  x✝ : k ∈ range M
  --> ⊢ ↑(hf b (a (2 * k + f + 2 * t * M))) * (y ^ M) ^ t * y ^ k = ↑(hf b (a (2 * (M * t + k) + f))) * y ^ (M * t + k)
  rw [show 2 * (M * t + k) + f = 2 * k + f + 2 * t * M by ring]; /-> ⊢ … = ↑(hf b (a (2 * k + f + 2 * t * M))) * y ^ (M * t + k) -/ ring

/-- The two integrands at a node, in terms of the values there of `h`, its derivatives and the weights. -/
def Piece.at {R : Type} [CommRing R] (p : Piece) (i : Bool) (X s h h1 h2 w : R) : R :=
  let s2 := s * s; let k1 := s * h1
  let P0 := p.G0 + p.G1 * X + (p.G2 + p.G3 * X + s2 * h) * s2
  let P1 := p.G1 + 8 * p.G3 + 2 * p.G2 * X + (3 * p.G3 + 4 * X * h + k1) * s2
  let P2 := 2 * p.G2 + (12 * s2 + 32) * h + (6 * p.G3 + 7 * k1) * X + s2 * h2
  let u := p.b + -p.t * X; let v := p.a + p.t * X
  let q1 := u * P1 + -(3 * p.t) * P0; let Q := u * P0 * (u * u); let f := Q * Q * p.B + -p.C; let jp := (if p.first then u else v) * P0
  let r := ((p.t * q1 + (u * P2 + -(4 * p.t) * P1) * v) * u + -(3 * p.t) * v * q1) * u * (p.A * u) + jp * f
  if i then r * r else s * w * (u * u * q1 * (u * u * q1) * v * (2 * -(p.A * u)) + jp * Q * (f + -p.C))

lemma Piece.at_eq {R : Type} [CommRing R] (p : Piece) (i : Bool) {x s h1 w : R} {W : ℤ[X]} (hs : s * s = x * x - 4) (e1 : s * h1 = aeval x p.H1)
    (ew : s * w = -aeval x W) : p.at i x s (aeval x p.H0) h1 (aeval x p.H2) w = aeval x (if i then p.R * p.R else p.S * W) := by
  have a : aeval x p.P0 = _ := congrArg _ (Piece.P0.eq_1 p)
  --> a : (aeval x) p.P0 = (aeval x) (↑p.G0 + ↑p.G1 * X + (↑p.G2 + ↑p.G3 * X + (X * X - 4) * p.H0) * (X * X - 4))
  have b : aeval x p.P1 = _ := congrArg _ (Piece.P1.eq_1 p)
  --> b : (aeval x) p.P1 = (aeval x) (↑p.G1 + 8 * ↑p.G3 + 2 * ↑p.G2 * X + (3 * ↑p.G3 + 4 * X * p.H0 + p.H1) * (X * X - 4))
  have c : aeval x p.P2 = _ := congrArg _ (Piece.P2.eq_1 p)
  --> c : (aeval x) p.P2 = (aeval x) (2 * ↑p.G2 + (12 * (X * X - 4) + 32) * p.H0 + (6 * ↑p.G3 + 7 * p.H1) * X + (X * X - 4) * p.H2)
  simp only [map_mul, map_add, map_sub, map_intCast, map_ofNat, aeval_X] at a b c
  --> a : (aeval x) p.P0 = ↑p.G0 + ↑p.G1 * x + (↑p.G2 + ↑p.G3 * x + (x * x - 4) * (aeval x) p.H0) * (x * x - 4)
  --> b : (aeval x) p.P1 = ↑p.G1 + 8 * ↑p.G3 + 2 * ↑p.G2 * x + (3 * ↑p.G3 + 4 * x * (aeval x) p.H0 + (aeval x) p.H1) * (x * x - 4)
  --> c : (aeval x) p.P2 = 2 * ↑p.G2 + (12 * (x * x - 4) + 32) * (aeval x) p.H0 + (6 * ↑p.G3 + 7 * (aeval x) p.H1) * x + (x * x - 4) * (aeval x) p.H2
  have u : p.b + -p.t * x = aeval x p.u := by simp [Piece.u]; /-> ⊢ ↑p.b + -(↑p.t * x) = ↑p.b - ↑p.t * x -/ ring
  have v : p.a + p.t * x = aeval x p.v := by simp [Piece.v]
  have j : (if p.first then aeval x p.u else aeval x p.v) = aeval x p.j := (apply_ite _ _ _ _).symm
  simp only [Piece.at, hs, e1, ew, ← a, ← b, ← c, u, v, j]
  cases i <;> simp only [if_true, Bool.false_eq_true, if_false, Piece.R, Piece.S, Piece.lin, Piece.Q, Piece.Q1, Piece.q1, map_mul, map_add, map_sub,
    map_intCast, map_ofNat] <;> ring

lemma good_last {q w N4 E : ℕ} [Fact q.Prime] (hq : q ≤ 4294967296) (p : Piece) {pt : ℕ → ℕ → ℕ → ℕ → ℕ → ℕ → ℕ} (hN : N4 = E * 4) (hw : (w : ZMod q) ^ N4 = 1)
    (hp : ∀ i X s h h1 h2 v, (hf i (pt X s h h1 h2 v) : ZMod q) = p.at i (X : ZMod q) s h h1 h2 v) :
    Good (q := q) w (fun i z v => p.at i (z + z⁻¹) (z - z⁻¹) (v 0 false) (v 0 true) (v 1 false) (v 1 true)) 4 E (lastF q E (leafF q w N4 pt)) := by
  refine ⟨hN ▸ hw, fun a e i he => ?_⟩
  --> a : ℕ → ℕ;  e : ℕ;  i : Bool;  he : e < E
  --> ⊢ ↑(hf i (lastF q E (leafF q w N4 pt) a e)) = ∑ j ∈ range 4, … i (↑w ^ (e + E * j)) (ev a 4 (↑w ^ (e + E * j)))
  have : (hf i (lastF q E (leafF q w N4 pt) a e) : ZMod q) = ∑ j ∈ range 4, (hf i (leafF q w N4 pt a (e + E * j)) : ZMod q) := by
    simp only [lastF, hf_pack hq]; /-> ⊢ (if i = true then ↑(leafF q w N4 pt a (e + E * 0) / 4294967296 + leafF q w N4 pt a (e + E * 1) / 4294967296 + leafF q w N4 pt a (e + E * 2) / 4294967296 + leafF q w N4 pt a (e + E * 3) / 4294967296) else ↑(leafF q w N4 pt a (e + E * 0) % 4294967296 + leafF q w N4 pt a (e + E * 1) % 4294967296 + leafF q w N4 pt a (e + E * 2) % 4294967296 + leafF q w N4 pt a (e + E * 3) % 4294967296)) = … -/ cases i <;> simp [hf, sum_range_succ]
  rw [this]
  --> ⊢ ∑ j ∈ range 4, ↑(hf i (leafF q w N4 pt a (e + E * j))) = …
  refine sum_congr rfl fun j hj => ?_
  --> j : ℕ;  hj : j ∈ range 4
  --> ⊢ ↑(hf i (leafF q w N4 pt a (e + E * j))) = (fun i z v => p.at i (z + z⁻¹) (z - z⁻¹) (v 0 false) (v 0 true) (v 1 false) (v 1 true)) i (↑w ^ (e + E * j)) (ev a 4 (↑w ^ (e + E * j)))
  have l : e + E * j ≤ N4 := by nlinarith [mem_range.1 hj]
  generalize e + E * j = m at l
  --> m : ℕ;  l : m ≤ N4  ⊢ ↑(hf i (leafF q w N4 pt a m)) = … i (↑w ^ m) (ev a 4 (↑w ^ m))
  have zi : (w : ZMod q) ^ (N4 - m) = ((w : ZMod q) ^ m)⁻¹ := eq_inv_of_mul_eq_one_left (by rw [← pow_add, Nat.sub_add_cancel l, hw])
  have n (e) : ((q - opw q w e : ℕ) : ZMod q) = -(opw q w e : ZMod q) := by rw [opw, neg_mod, ZMod.natCast_mod]
  simp only [leafF, hp]
  congr 1 <;> simp [ev, hf, sum_range_succ, opw_eq, n, zi] <;> ring

def blockF (q : ℕ) (dig : ℕ → ℕ) (o acc : ℕ) : ℕ :=
  let b := pw q 1073741824; let l := fun j => dig (o + j) % 1073741824; let h := fun j => dig (o + j) / 1073741824
  (dig (o + 0) + l 1 * b 2 + h 1 * b 3 + l 2 * b 4 + h 2 * b 5 + l 3 * b 6 + h 3 * b 7 + acc * b 8) % q

def twiceF (m w : ℕ) (f : ℕ → ℕ → ℕ → ℕ) (o n acc : ℕ) : ℕ := f o n (if m < n then f (o + w) (n - m) acc else acc)

def runF (u v : ℕ) (dig : ℕ → ℕ) : ℕ → ℕ → ℕ → ℕ → ℕ
  | 0 => fun o _ acc => blockF u dig o (acc % 4294967296) + 4294967296 * blockF v dig o (acc / 4294967296)
  | d + 1 => twiceF (2 ^ d) (4 * 2 ^ d) (runF u v dig d)

def redF (q J s : ℕ) (run : ℕ → ℕ → ℕ → ℕ) (k : ℕ) : ℕ :=
  let y := if blocks J k = 0 then 0 else run (start J k) (2 * blocks J k) 0
  let x := (if s = 0 then y % 4294967296 else y / 4294967296) % q
  if negative J k = 0 then x else q - x

lemma runF_eq {u v q : ℕ} (u0 : 0 < u) (u1 : u ≤ 4294967296) {i : Bool} (hq : q = if i then v else u) (dig : ℕ → ℕ) (d o n acc : ℕ) (n0 : 0 < n) :
    (hf i (runF u v dig d o n acc) : ZMod q) = hf i acc * 1152921504606846976 ^ (4 * min n (2 ^ d)) +
      ∑ l ∈ range (min n (2 ^ d)), (∑ j ∈ range 4, (dig (o + 4 * l + j) : ZMod q) * 1152921504606846976 ^ j) * 1152921504606846976 ^ (4 * l) := by
  induction d generalizing o n acc with
  | zero =>
    --> ⊢ ↑(hf i (runF u v dig 0 o n acc)) = ↑(hf i acc) * 1152921504606846976 ^ (4 * min n (2 ^ 0)) + ∑ l ∈ range (min n (2 ^ 0)), …
    have e : hf i (runF u v dig 0 o n acc) = blockF q dig o (hf i acc) := by
      have : blockF u dig o (acc % 4294967296) < u := Nat.mod_lt _ u0
      cases i <;> simp only [hq, hf, runF, if_true, Bool.false_eq_true, if_false] <;> omega
    have w (j) := congrArg (Nat.cast (R := ZMod q)) (Nat.mod_add_div (dig (o + j)) 1073741824)
    --> w : ∀ (j : ℕ), ↑(dig (o + j) % 1073741824 + 1073741824 * (dig (o + j) / 1073741824)) = ↑(dig (o + j))
    rw [e, show min n (2 ^ 0) = 1 by omega]
    --> ⊢ ↑(blockF q dig o (hf i acc)) = ↑(hf i acc) * 1152921504606846976 ^ (4 * 1) + ∑ l ∈ range 1, …
    simp only [blockF, sum_range_succ, sum_range_zero, Nat.cast_add, Nat.cast_mul, ZMod.natCast_mod, pw_eq, Nat.cast_ofNat, mul_zero, add_zero] at w ⊢
    --> w : ∀ (j : ℕ), ↑(dig (o + j) % 1073741824) + 1073741824 * ↑(dig (o + j) / 1073741824) = ↑(dig (o + j))
    --> ⊢ (long)
    linear_combination 1152921504606846976 * w 1 + 1152921504606846976 ^ 2 * w 2 + 1152921504606846976 ^ 3 * w 3
  | succ d ih =>
    --> ih : ∀ (o n acc : ℕ), 0 < n → ↑(hf i (runF u v dig d o n acc)) = ↑(hf i acc) * 1152921504606846976 ^ (4 * min n (2 ^ d)) + ∑ l ∈ range (min n (2 ^ d)), (∑ j ∈ range 4, ↑(dig (o + 4 * l + j)) * 1152921504606846976 ^ j) * 1152921504606846976 ^ (4 * l)
    --> ⊢ ↑(hf i (runF u v dig (d + 1) o n acc)) = ↑(hf i acc) * 1152921504606846976 ^ (4 * min n (2 ^ (d + 1))) + ∑ l ∈ range (min n (2 ^ (d + 1))), …
    generalize (1152921504606846976 : ZMod q) = B at ih ⊢
    --> B : ZMod q
    --> ih : ∀ (o n acc : ℕ), 0 < n → ↑(hf i (runF u v dig d o n acc)) = ↑(hf i acc) * B ^ (4 * min n (2 ^ d)) + ∑ l ∈ range (min n (2 ^ d)), (∑ j ∈ range 4, ↑(dig (o + 4 * l + j)) * B ^ j) * B ^ (4 * l)
    --> ⊢ … = ↑(hf i acc) * B ^ (4 * min n (2 ^ (d + 1))) + ∑ l ∈ range (min n (2 ^ (d + 1))), (∑ j ∈ range 4, ↑(dig (o + 4 * l + j)) * B ^ j) * B ^ (4 * l)
    rw [runF, twiceF, ih _ _ _ n0]
    --> ⊢ ↑(hf i (if 2 ^ d < n then runF u v dig d (o + 4 * 2 ^ d) (n - 2 ^ d) acc else acc)) * B ^ (4 * min n (2 ^ d)) + ∑ l ∈ range (min n (2 ^ d)), … = ↑(hf i acc) * B ^ (4 * min n (2 ^ (d + 1))) + ∑ l ∈ range (min n (2 ^ (d + 1))), (∑ j ∈ range 4, ↑(dig (o + 4 * l + j)) * B ^ j) * B ^ (4 * l)
    split_ifs with h
    --> h : 2 ^ d < n
    --> ⊢ ↑(hf i (runF u v dig d (o + 4 * 2 ^ d) (n - 2 ^ d) acc)) * B ^ (4 * min n (2 ^ d)) + … = …
    · rw [ih _ _ _ (by omega), show min n (2 ^ (d + 1)) = 2 ^ d + min (n - 2 ^ d) (2 ^ d) by omega, min_eq_right h.le, sum_range_add, add_mul, sum_mul]
      simp only [mul_add, pow_add, ← add_assoc, mul_comm (B ^ (4 * 2 ^ d)), mul_assoc]; ring
    --> h : ¬2 ^ d < n  ⊢ ↑(hf i acc) * B ^ (4 * min n (2 ^ d)) + … = …
    · rw [show min n (2 ^ (d + 1)) = min n (2 ^ d) by omega]

def sizeN (J : ℕ) (dig : ℕ → ℕ) (k : ℕ) : ℕ :=
  ∑ l ∈ range (min (2 * blocks J k) 256), (∑ j ∈ range 4, dig (start J k + 4 * l + j) * 1152921504606846976 ^ j) * 1152921504606846976 ^ (4 * l)

def sizeF (J : ℕ) (dig : ℕ → ℕ) (k : ℕ) : ℝ :=
  ∑ l ∈ range (min (2 * blocks J k) 256), (∑ j ∈ range 4, (dig (start J k + 4 * l + j) : ℝ) * 1152921504606846976 ^ j) * 1152921504606846976 ^ (4 * l)

def thePiece (J : ℕ) (dig : ℕ → ℕ) : Piece where
  n := terms
  c k := if negative J k = 0 then sizeN J dig k else -sizeN J dig k
  first := J = 0
  a := aa J
  b := bb
  t := tt
  A := cd J * (2 ^ scale) ^ 2
  B := cn J * kappa J ^ 2
  C := cn J * kappa J ^ 2 * (2 ^ scale) ^ 2
  g0 := mm J 0 * big (1 + J)
  g1 := mm J 1 * big (1 + J) - mm J 2 * big (6 + J)
  g2 := (3 * mm J 5 - mm J 3) * big (2 + J) + mm J 4 * big (7 + J)
  g3 := mm J 5 * big (2 + J)

lemma sizeF_eq (J : ℕ) (dig : ℕ → ℕ) (k : ℕ) : sizeF J dig k = |((thePiece J dig).c k : ℝ)| := by
  have : sizeF J dig k = sizeN J dig k := by simp only [sizeF, sizeN]; push_cast; /-> ⊢ ∑ l ∈ range (min (2 * blocks J k) 256), (∑ j ∈ range 4, ↑(dig (start J k + 4 * l + j)) * 1152921504606846976 ^ j) * 1152921504606846976 ^ (4 * l) = ∑ x ∈ range (min (2 * blocks J k) 256), (∑ x_1 ∈ range 4, ↑(dig (start J k + 4 * x + x_1)) * 1152921504606846976 ^ x_1) * 1152921504606846976 ^ (4 * x) -/ rfl
  simp only [this, thePiece]; /-> ⊢ ↑(sizeN J dig k) = |↑(if negative J k = 0 then ↑(sizeN J dig k) else -↑(sizeN J dig k))| -/ split_ifs <;> simp

lemma redF_eq {u v q s : ℕ} [NeZero q] (u0 : 0 < u) (u1 : u ≤ 4294967296) (hq : q = if s = 0 then u else v) (J : ℕ) (dig : ℕ → ℕ) (k : ℕ) :
    (redF q J s (runF u v dig 8) k : ZMod q) = (thePiece J dig).c k := by
  have e (y : ℕ) : (if s = 0 then y % 4294967296 else y / 4294967296) = hf (s ≠ 0) y := by simp [hf]
  have : (hf (s ≠ 0) (if blocks J k = 0 then 0 else runF u v dig 8 (start J k) (2 * blocks J k) 0) : ZMod q) = sizeN J dig k := by
    split_ifs with h
    --> h : blocks J k = 0  ⊢ ↑(hf (decide (s ≠ 0)) 0) = ↑(sizeN J dig k)
    · simp [hf, sizeN, h]
    --> h : ¬blocks J k = 0
    --> ⊢ ↑(hf (decide (s ≠ 0)) (runF u v dig 8 (start J k) (2 * blocks J k) 0)) = ↑(sizeN J dig k)
    · rw [runF_eq u0 u1 (by simpa using hq) _ _ _ _ _ (by omega)]; /-> ⊢ ↑(hf (decide (s ≠ 0)) 0) * 1152921504606846976 ^ (4 * min (2 * blocks J k) (2 ^ 8)) + ∑ l ∈ range (min (2 * blocks J k) (2 ^ 8)), (∑ j ∈ range 4, ↑(dig (start J k + 4 * l + j)) * 1152921504606846976 ^ j) * 1152921504606846976 ^ (4 * l) = ↑(sizeN J dig k) -/ simp [hf, sizeN]
  simp only [redF, thePiece, e]
  --> ⊢ ↑(if negative J k = 0 then hf (decide (s ≠ 0)) (if blocks J k = 0 then 0 else runF u v dig 8 (start J k) (2 * blocks J k) 0) % q else q - hf (decide (s ≠ 0)) (if blocks J k = 0 then 0 else runF u v dig 8 (start J k) (2 * blocks J k) 0) % q) = ↑(if negative J k = 0 then ↑(sizeN J dig k) else -↑(sizeN J dig k))
  by_cases h : negative J k = 0 <;> simp only [h, if_true, if_false, neg_mod, Int.cast_neg, Int.cast_natCast, ZMod.natCast_mod, this]

def wtF (q k : ℕ) : ℕ := if k < weights ∧ k % 2 = 1 then Numerics.over q (bigm q 0) (2 * (k / 2) + 1) (2 * (k / 2) + 1) else 0

def foldF (q N ip : ℕ) (red : ℕ → ℕ) (m : ℕ) : ℕ :=
  let k := m / 2; let l := N - k
  let x := if k < terms then red k else 0; let y := if l < terms then red l else 0
  if m % 2 = 0 then (x + ng q ip * y) % q + 4294967296 * ((k * x + l * y % q * ip) % q)
  else (k * k * x + l * l * y % q * ng q ip) % q + 4294967296 * ((wtF q k + ip * wtF q l) % q)

def pointF (q J : ℕ) : ℕ → ℕ → ℕ → ℕ → ℕ → ℕ → ℕ :=
  let B := cn J % q * kappa J % q * kappa J % q
  let c0 := mb q J 0 1; let c1 := mb q J 1 1 + ng q (mb q J 2 6); let c3 := mb q J 5 2; let c2 := 3 * c3 + ng q (mb q J 3 2) + mb q J 4 7
  point q J (aa J) bb tt (ng q tt) (ng q (3 * tt)) (ng q (4 * tt)) (cd J % q * pw q 2 (2 * scale) % q) B (ng q (B * pw q 2 (2 * scale)))
    (32 * (c0 + c3) % q) (16 * (c3 + ng q c0) % q) ((6 * (c0 + c3) + 2 * ng q (c1 + c2)) % q) ((c3 + c1 + ng q (c0 + c2)) % q)

lemma pointF_eq {q : ℕ} [NeZero q] (hq : q ≤ 4294967296) (J : ℕ) (dig : ℕ → ℕ) (i : Bool) (X s h h1 h2 v : ℕ) :
    (hf i (pointF q J X s h h1 h2 v) : ZMod q) = (thePiece J dig).at i (X : ZMod q) s h h1 h2 v := by
  have (p : Piece) (a b t A B C G0 G1 G2 G3 : ℕ) (e : (p.first ↔ J = 0) ∧ (p.a : ZMod q) = a ∧ (p.b : ZMod q) = b ∧ (p.t : ZMod q) = t ∧ (p.A : ZMod q) = A ∧
      (p.B : ZMod q) = B ∧ -(p.C : ZMod q) = C ∧ (p.G0 : ZMod q) = G0 ∧ (p.G1 : ZMod q) = G1 ∧ (p.G2 : ZMod q) = G2 ∧ (p.G3 : ZMod q) = G3) :
      (hf i (point q J a b t (ng q t) (ng q (3 * t)) (ng q (4 * t)) A B C G0 G1 G2 G3 X s h h1 h2 v) : ZMod q) = p.at i (X : ZMod q) s h h1 h2 v := by
    unfold point; dsimp only; rw [hf_pack hq]
    simp only [Piece.at, e, ZMod.natCast_mod, Nat.cast_add, Nat.cast_mul, Nat.cast_ofNat, Nat.cast_ite, neg_mod, ng_eq]
  refine this _ _ _ _ _ _ _ _ _ _ _ ⟨by simp [thePiece], ?_, ?_, ?_, ?_, ?_, ?_, ?_, ?_, ?_, ?_⟩ <;>
    simp only [thePiece, Piece.G0, Piece.G1, Piece.G2, Piece.G3, mb, ZMod.natCast_mod, Nat.cast_add, Nat.cast_mul, ng_eq, pw_eq, bigm_eq] <;> push_cast <;> ring

def totalF (J : ℕ) (red : ℕ → ℕ) (i : ℕ) : ℕ :=
  let q := prime i; let w := root i; let r := radix i
  let M4 := r 4 * 4; let M3 := r 3 * M4; let M2 := r 2 * M3; let M1 := r 1 * M2
  let E1 := 4 * r 0; let E2 := E1 * r 1; let E3 := E2 * r 2; let E4 := E3 * r 3
  stageF q w M1 (r 0) 4 (stageF q w M2 (r 1) E1 (stageF q w M3 (r 2) E2 (stageF q w M4 (r 3) E3 (stageF q w 4 (r 4) E4
    (lastF q (E4 * r 4) (leafF q w (4 * nodes i) (pointF q J))))))) (foldF q (nodes i) (pw q w (nodes i)) red) 1

def channelF (J : ℕ) (red : ℕ → ℕ) (i : ℕ) : ℕ :=
  let q := prime i
  if totalF J red i % 4294967296 = (bigm q 0 * kappa J % q * (cd J % q * pw q 2 (2 * scale) % q) % q * bigm q (11 + J) + bigm q (15 + J)) % q * nodes i % q ∧
    totalF J red i / 4294967296 = bigm q (19 + J) * nodes i % q then 0 else 1

def sideF (J : ℕ) (dig : ℕ → ℕ) (p s : ℕ) : ℕ :=
  channelF J (redF (prime (2 * p + s)) J s (runF (prime (2 * p + 0)) (prime (2 * p + 1)) dig 8)) (2 * p + s)

def pairF (J : ℕ) (dig : ℕ → ℕ) (p : ℕ) : ℕ := sideF J dig p 0 + sideF J dig p 1

def checkF (J : ℕ) (dig : ℕ → ℕ) : ℕ :=
  if ∑ k ∈ range terms, sizeF J dig k * (2 * rho ^ k) ≤ 2 ^ normbits J ∧ ∑ k ∈ range terms, sizeF J dig k * (if k = 0 then 1 else 2) ≤ norm1 J * 2 ^ scale then
    ∑ i ∈ range ((primes + 1) / 2), pairF J dig i else 1

lemma fold_sum {F : Type} [Field F] {n N : ℕ} (nN : n ≤ N) (x : ℕ → F) {z : F} (z0 : z ≠ 0) (m : F) :
    ∑ k ∈ range N, ((if k < n then x k else 0) + m * if N - k < n then x (N - k) else 0) * z ^ k =
      ∑ k ∈ range n, x k * (z ^ k + if k = 0 then 0 else m * z ^ N * z⁻¹ ^ k) := by
  simp only [add_mul, mul_add, sum_add_distrib]
  --> ⊢ ∑ x_1 ∈ range N, (if x_1 < n then x x_1 else 0) * z ^ x_1 + ∑ x_1 ∈ range N, (m * if N - x_1 < n then x (N - x_1) else 0) * z ^ x_1 = ∑ x_1 ∈ range n, x x_1 * z ^ x_1 + ∑ x_1 ∈ range n, x x_1 * if x_1 = 0 then 0 else m * z ^ N * z⁻¹ ^ x_1
  congr 1
  --> ⊢ ∑ x_1 ∈ range N, (if x_1 < n then x x_1 else 0) * z ^ x_1 = ∑ x_1 ∈ range n, x x_1 * z ^ x_1
  · exact sum_cut nN (fun k h => by simp [h]) fun k h => by simp [not_lt.2 h]
  --> ⊢ ∑ x_1 ∈ range N, (m * if N - x_1 < n then x (N - x_1) else 0) * z ^ x_1 = ∑ x_1 ∈ range n, x x_1 * if x_1 = 0 then 0 else m * z ^ N * z⁻¹ ^ x_1
  · rw [← sum_cut (n := n) (m := N + 1) (f := fun k => (if k < n then x k else 0) * if k = 0 then 0 else m * z ^ N * z⁻¹ ^ k) (by omega)
      (fun k h => by rw [if_pos h]) fun k h => by simp [not_lt.2 h], sum_range_succ', ← sum_range_reflect]
    --> ⊢ ∑ j ∈ range N, (m * if N - (N - 1 - j) < n then x (N - (N - 1 - j)) else 0) * z ^ (N - 1 - j) = (∑ k ∈ range N, (if k + 1 < n then x (k + 1) else 0) * if k + 1 = 0 then 0 else m * z ^ N * z⁻¹ ^ (k + 1)) + (if 0 < n then x 0 else 0) * if 0 = 0 then 0 else m * z ^ N * z⁻¹ ^ 0
    simp only [if_true, mul_zero, add_zero, Nat.succ_ne_zero, if_false]
    --> ⊢ … = ∑ x_1 ∈ range N, (if x_1 + 1 < n then x (x_1 + 1) else 0) * (m * z ^ N * z⁻¹ ^ (x_1 + 1))
    refine sum_congr rfl fun k hk => ?_
    --> k : ℕ;  hk : k ∈ range N
    --> ⊢ (m * if N - (N - 1 - k) < n then x (N - (N - 1 - k)) else 0) * z ^ (N - 1 - k) = (if k + 1 < n then x (k + 1) else 0) * (m * z ^ N * z⁻¹ ^ (k + 1))
    have := mem_range.1 hk
    --> this : k < N
    rw [show N - (N - 1 - k) = k + 1 by omega, show N - 1 - k = N - (k + 1) by omega, pow_sub₀ _ z0 (show k + 1 ≤ N from this), inv_pow]; /-> ⊢ (m * if k + 1 < n then x (k + 1) else 0) * (z ^ N * (z ^ (k + 1))⁻¹) = … * (m * z ^ N * (z ^ (k + 1))⁻¹) -/ ring

lemma totalF_eq (J : ℕ) (dig : ℕ → ℕ) (i : ℕ) [hp : Fact (prime i).Prime] {red : ℕ → ℕ} (redF_eq : ∀ k, (red k : ZMod (prime i)) = (thePiece J dig).c k)
    (hq : prime i ≤ 4294967296) (hr : ∀ l < 5, 0 < radix i l ∧ radix i l ≤ 11)
    (hw : (root i : ZMod (prime i)) ^ (2 * nodes i) = -1) (n1 : terms < nodes i) (n2 : weights ≤ nodes i) (n3 : nodes i < prime i)
    (dv : ∀ k < weights, k % 2 = 1 → k ∣ big 0) (b : Bool) : (hf b (totalF J red i) : ZMod (prime i)) =
      nodeSum (root i : ZMod (prime i)) (nodes i) (if b then (thePiece J dig).R * (thePiece J dig).R else (thePiece J dig).S * Wt (big 0) weights) := by
  have w4 : (root i : ZMod (prime i)) ^ (4 * nodes i) = 1 := by
    rw [show 4 * nodes i = 2 * nodes i * 2 by ring, pow_mul, hw]; /-> ⊢ (-1) ^ 2 = 1 -/ simp
  have g := (((((good_last (E := 4 * radix i 0 * radix i 1 * radix i 2 * radix i 3 * radix i 4) hq _ (by rw [nodes]; ring) w4 (pointF_eq hq J dig)).stage
    hq (hr 4 (by omega))).stage hq (hr 3 (by omega))).stage hq (hr 2 (by omega))).stage hq (hr 1 (by omega))).stage hq (hr 0 (by omega))
  refine (g.2 _ 1 b (by omega)).trans (sum_congr rfl fun j _ => ?_)
  --> j : ℕ;  x✝ : j ∈ range (radix i 0 * (radix i 1 * (radix i 2 * (radix i 3 * (radix i 4 * 4)))))
  --> ⊢ (fun i_1 z v => (thePiece J dig).at i_1 (z + z⁻¹) (z - z⁻¹) (v 0 false) (v 0 true) (v 1 false) (v 1 true)) b (↑(root i) ^ (1 + 4 * j)) (ev (foldF (prime i) (nodes i) (pw (prime i) (root i) (nodes i)) red) (radix i 0 * (radix i 1 * (radix i 2 * (radix i 3 * (radix i 4 * 4))))) (↑(root i) ^ (1 + 4 * j))) = (aeval (↑(root i) ^ (1 + 4 * j) + (↑(root i) ^ (1 + 4 * j))⁻¹)) …
  clear g
  rw [← nodes]
  --> ⊢ … b (↑(root i) ^ (1 + 4 * j)) (ev … (nodes i) (↑(root i) ^ (1 + 4 * j))) = …
  generalize nodes i = N at *; generalize root i = w at *; generalize prime i = q at *
  --> N : ℕ;  n1 : terms < N;  n2 : weights ≤ N;  w q : ℕ;  hp : Fact (Nat.Prime q);  hq : q ≤ 4294967296
  --> n3 : N < q;  hw : ↑w ^ (2 * N) = -1;  w4 : ↑w ^ (4 * N) = 1
  --> ⊢ (fun i z v => (thePiece J dig).at i (z + z⁻¹) (z - z⁻¹) (v 0 false) (v 0 true) (v 1 false) (v 1 true)) b (↑w ^ (1 + 4 * j)) (ev (foldF q N (pw q w N) red) N (↑w ^ (1 + 4 * j))) = (aeval (↑w ^ (1 + 4 * j) + (↑w ^ (1 + 4 * j))⁻¹)) …
  have zN : ((w : ZMod q) ^ (1 + 4 * j)) ^ N = (w : ZMod q) ^ N := by
    rw [← pow_mul, show (1 + 4 * j) * N = N + 4 * N * j by ring, pow_add, pow_mul, w4]; /-> ⊢ ↑w ^ N * 1 ^ j = ↑w ^ N -/ simp
  generalize (w : ZMod q) ^ (1 + 4 * j) = z at zN
  --> z : ZMod q;  zN : z ^ N = ↑w ^ N  ⊢ … b z (ev (foldF q N (pw q w N) red) N z) = (aeval (z + z⁻¹)) …
  have ii : z ^ N * z ^ N = -1 := by rw [zN, ← hw]; /-> ⊢ ↑w ^ N * ↑w ^ N = ↑w ^ (2 * N) -/ ring
  have z0 : z ≠ 0 := by rintro rfl; /-> zN : 0 ^ N = ↑w ^ N;  ii : 0 ^ N * 0 ^ N = -1  ⊢ False -/ simp [show N ≠ 0 by omega] at ii
  have zz := mul_inv_cancel₀ z0
  --> zz : z * z⁻¹ = 1
  have wt (k) : (wtF q k : ZMod q) = if k < weights then (wgt (big 0) weights k : ZMod q) else 0 := by
    by_cases h : k < weights ∧ k % 2 = 1
    --> h : k < weights ∧ k % 2 = 1
    · rw [wtF, if_pos h, if_pos h.1, wgt, if_pos h, Int.cast_natCast, show 2 * (k / 2) + 1 = k by omega]
      --> ⊢ ↑(«over» q (bigm q 0) k k) = ↑(big 0 / k)
      refine mul_right_cancel₀ (b := (k : ZMod q)) (by rw [Ne, ZMod.natCast_eq_zero_iff]; exact Nat.not_dvd_of_pos_of_lt (by omega) (by omega)) ?_
      --> ⊢ ↑(«over» q (bigm q 0) k k) * ↑k = ↑(big 0 / k) * ↑k
      rw [over_eq hp.out _ _ _ (by omega) (by omega) le_rfl, bigm_eq, ← Nat.cast_mul, Nat.div_mul_cancel (dv k h.1 h.2)]
    --> h : ¬(k < weights ∧ k % 2 = 1)
    · simp [wtF, wgt, h]
  set p := thePiece J dig with hp
  --> ⊢ (fun i z v => p.at i (z + z⁻¹) (z - z⁻¹) (v 0 false) (v 0 true) (v 1 false) (v 1 true)) b z (ev (foldF q N (pw q w N) red) N z) = (aeval (z + z⁻¹)) (if b = true then p.R * p.R else p.S * Wt (big 0) weights)
  set a := foldF q N (pw q w N) red with ha
  --> ⊢ … b z (ev a N z) = …
  have key (f b n) (nN : n ≤ N) (x : ℕ → ZMod q) (m) (h : ∀ k, (hf b (a (2 * k + f)) : ZMod q) = (if k < n then x k else 0) + m * if N - k < n then x (N - k) else 0) :
      ev a N z f b = ∑ k ∈ range n, x k * (z ^ k + if k = 0 then 0 else m * z ^ N * z⁻¹ ^ k) := by
    simp only [ev, h]; /-> ⊢ ∑ x_1 ∈ range N, ((if x_1 < n then x x_1 else 0) + m * if N - x_1 < n then x (N - x_1) else 0) * z ^ x_1 = … -/ exact fold_sum nN x z0 m
  have d (k : ℕ) : (2 * k + 0) / 2 = k ∧ (2 * k + 1) / 2 = k ∧ (2 * k + 0) % 2 = 0 ∧ (2 * k + 1) % 2 = 1 := by omega
  have e0 := key 0 false _ n1.le (fun k => p.c k) (-z ^ N) fun k => by
    --> k : ℕ
    --> ⊢ ↑(hf false (a (2 * k + 0))) = (if k < terms then ↑(p.c k) else 0) + -z ^ N * if N - k < terms then ↑(p.c (N - k)) else 0
    simp only [ha, foldF, d, if_true, hf_pack hq]; /-> ⊢ (if false = true then ↑((k * if k < terms then red k else 0) + ((N - k) * if N - k < terms then red (N - k) else 0) % q * pw q w N) else ↑((if k < terms then red k else 0) + ng q (pw q w N) * if N - k < terms then red (N - k) else 0)) = … -/ simp [ng_eq, pw_eq, zN, redF_eq, hp]
  --> e0 : ev a N z 0 false = ∑ k ∈ range terms, ↑(p.c k) * (z ^ k + if k = 0 then 0 else -z ^ N * z ^ N * z⁻¹ ^ k)
  have e1 := key 0 true _ n1.le (fun k => k * p.c k) (z ^ N) fun k => by
    --> k : ℕ
    --> ⊢ ↑(hf true (a (2 * k + 0))) = (if k < terms then ↑k * ↑(p.c k) else 0) + z ^ N * if N - k < terms then ↑(N - k) * ↑(p.c (N - k)) else 0
    simp only [ha, foldF, d, if_true, hf_pack hq]; simp [pw_eq, zN, redF_eq, hp]; /-> ⊢ (if N - k < terms then ↑(N - k) * ↑((thePiece J dig).c (N - k)) * ↑w ^ N else 0) = if N - k < terms then ↑w ^ N * (↑(N - k) * ↑((thePiece J dig).c (N - k))) else 0 -/ split_ifs <;> ring
  --> e1 : ev a N z 0 true = ∑ k ∈ range terms, ↑k * ↑(p.c k) * (z ^ k + if k = 0 then 0 else z ^ N * z ^ N * z⁻¹ ^ k)
  have e2 := key 1 false _ n1.le (fun k => k * k * p.c k) (-z ^ N) fun k => by
    --> k : ℕ
    --> ⊢ ↑(hf false (a (2 * k + 1))) = (if k < terms then ↑k * ↑k * ↑(p.c k) else 0) + -z ^ N * if N - k < terms then ↑(N - k) * ↑(N - k) * ↑(p.c (N - k)) else 0
    simp only [ha, foldF, d, one_ne_zero, if_false, hf_pack hq]; simp [ng_eq, pw_eq, zN, redF_eq, hp]; /-> ⊢ (-if N - k < terms then ↑(N - k) * ↑(N - k) * ↑((thePiece J dig).c (N - k)) * ↑w ^ N else 0) = if N - k < terms then -(↑w ^ N * (↑(N - k) * ↑(N - k) * ↑((thePiece J dig).c (N - k)))) else 0 -/ split_ifs <;> ring
  --> e2 : ev a N z 1 false = ∑ k ∈ range terms, ↑k * ↑k * ↑(p.c k) * (z ^ k + if k = 0 then 0 else -z ^ N * z ^ N * z⁻¹ ^ k)
  have e3 := key 1 true _ n2 (fun k => wgt (big 0) weights k) (z ^ N) fun k => by
    --> k : ℕ
    --> ⊢ ↑(hf true (a (2 * k + 1))) = (if k < weights then ↑(wgt (big 0) weights k) else 0) + z ^ N * if N - k < weights then ↑(wgt (big 0) weights (N - k)) else 0
    simp only [ha, foldF, d, one_ne_zero, if_false, hf_pack hq]; /-> ⊢ (if True then ↑(wtF q k + pw q w N * wtF q (N - k)) else ↑((k * k * if k < terms then red k else 0) + ((N - k) * (N - k) * if N - k < terms then red (N - k) else 0) % q * ng q (pw q w N))) = … -/ simp [pw_eq, zN, wt]
  --> e3 : ev a N z 1 true = ∑ k ∈ range weights, ↑(wgt (big 0) weights k) * (z ^ k + if k = 0 then 0 else z ^ N * z ^ N * z⁻¹ ^ k)
  simp only [neg_mul, ii, neg_neg, one_mul] at e0 e1 e2 e3
  --> e0 : ev a N z 0 false = ∑ x ∈ range terms, ↑(p.c x) * (z ^ x + if x = 0 then 0 else z⁻¹ ^ x)
  --> e1 : ev a N z 0 true = ∑ x ∈ range terms, ↑x * ↑(p.c x) * (z ^ x + if x = 0 then 0 else -z⁻¹ ^ x)
  --> e2 : ev a N z 1 false = ∑ x ∈ range terms, ↑x * ↑x * ↑(p.c x) * (z ^ x + if x = 0 then 0 else z⁻¹ ^ x)
  --> e3 : ev a N z 1 true = ∑ x ∈ range weights, ↑(wgt (big 0) weights x) * (z ^ x + if x = 0 then 0 else -z⁻¹ ^ x)
  have f0 : ev a N z 0 false = aeval (z + z⁻¹) p.H0 := by
    rw [e0, Piece.H0, map_sum]; refine sum_congr rfl fun k _ => ?_
    --> k : ℕ;  x✝ : k ∈ range p.n
    --> ⊢ ↑(p.c k) * (z ^ k + if k = 0 then 0 else z⁻¹ ^ k) = (aeval (z + z⁻¹)) (p.c k • Bs k)
    by_cases h : k = 0 <;> simp [Bs, h, Ch_node zz]
  have f2 : ev a N z 1 false = aeval (z + z⁻¹) p.H2 := by
    rw [e2, Piece.H2, map_sum]; refine sum_congr rfl fun k _ => ?_
    --> k : ℕ;  x✝ : k ∈ range p.n
    --> ⊢ ↑k * ↑k * ↑(p.c k) * (z ^ k + if k = 0 then 0 else z⁻¹ ^ k) = (aeval (z + z⁻¹)) ((↑k * ↑k * p.c k) • Ch k)
    by_cases h : k = 0 <;> simp [h, Ch_node zz]
  dsimp only
  --> ⊢ p.at b (z + z⁻¹) (z - z⁻¹) (ev a N z 0 false) (ev a N z 0 true) (ev a N z 1 false) (ev a N z 1 true) = …
  rw [f0, f2]
  --> ⊢ p.at b (z + z⁻¹) (z - z⁻¹) ((aeval (z + z⁻¹)) p.H0) (ev a N z 0 true) ((aeval (z + z⁻¹)) p.H2) (ev a N z 1 true) = …
  refine p.at_eq b (by linear_combination -4 * zz) ?_ ?_
  --> ⊢ (z - z⁻¹) * ev a N z 0 true = (aeval (z + z⁻¹)) p.H1
  · rw [e1, Piece.H1, map_sum, mul_sum]; refine sum_congr rfl fun k _ => ?_
    --> k : ℕ;  x✝ : k ∈ range p.n
    --> ⊢ (z - z⁻¹) * (↑k * ↑(p.c k) * (z ^ k + if k = 0 then 0 else -z⁻¹ ^ k)) = (aeval (z + z⁻¹)) ((↑k * p.c k) • (2 * Ch (k + 1) - X * Ch k))
    by_cases h : k = 0 <;> simp [h, Ch_node zz, map_ofNat]
    --> h : ¬k = 0
    --> ⊢ (z - z⁻¹) * (↑k * ↑(p.c k) * (z ^ k + -(z ^ k)⁻¹)) = ↑k * ↑(p.c k) * (2 * (z ^ (k + 1) + (z ^ (k + 1))⁻¹) - (z + z⁻¹) * (z ^ k + (z ^ k)⁻¹))
    ring
  --> ⊢ (z - z⁻¹) * ev a N z 1 true = -(aeval (z + z⁻¹)) (Wt (big 0) weights)
  · rw [e3, Wt, map_sum, mul_sum, ← sum_neg_distrib]; refine sum_congr rfl fun k _ => ?_
    --> k : ℕ;  x✝ : k ∈ range weights
    --> ⊢ (z - z⁻¹) * (↑(wgt (big 0) weights k) * (z ^ k + if k = 0 then 0 else -z⁻¹ ^ k)) = -(aeval (z + z⁻¹)) (wgt (big 0) weights k • (Ch (k - 1) - Ch (k + 1)))
    rcases k with _ | k
    --> x✝ : 0 ∈ range weights
    --> ⊢ (z - z⁻¹) * (↑(wgt (big 0) weights 0) * (z ^ 0 + if 0 = 0 then 0 else -z⁻¹ ^ 0)) = -(aeval (z + z⁻¹)) (wgt (big 0) weights 0 • (Ch (0 - 1) - Ch (0 + 1)))
    · simp [wgt]
    --> x✝ : k + 1 ∈ range weights
    --> ⊢ (z - z⁻¹) * (↑(wgt (big 0) weights (k + 1)) * (z ^ (k + 1) + if k + 1 = 0 then 0 else -z⁻¹ ^ (k + 1))) = -(aeval (z + z⁻¹)) (wgt (big 0) weights (k + 1) • (Ch (k + 1 - 1) - Ch (k + 1 + 1)))
    · simp [Ch_node zz]; field_simp; /-> ⊢ (z ^ 2 - 1) * ↑(wgt (big 0) weights (k + 1)) * ((z ^ (k + 1)) ^ 2 + -1) * z ^ k * z ^ (k + 1 + 1) = -(z * ↑(wgt (big 0) weights (k + 1)) * z ^ (k + 1) * (((z ^ k) ^ 2 + 1) * z ^ (k + 1 + 1) - z ^ k * ((z ^ (k + 1 + 1)) ^ 2 + 1))) -/ ring

end Residues

/-! ## The link to the translated program -/
noncomputable section Link
open Finset Numerics

def bindF (α : Type) (a : α) (f : α → ℕ) : ℕ := f a

lemma bind_eq {α : Type} {a : ℕ → α} {f : (ℕ → α) → ℕ} {y : ℕ} (b : ℕ → α) (h : ∀ e, a e = b e) (k : ∀ a, a = b → f a = y) : bindF _ a f = y :=
  k a (funext h)

lemma run_link {u v d m w : ℕ} {dig : ℕ → ℕ} {f : ℕ → ℕ → ℕ → ℕ} (h : f = runF u v dig d) (e : m = 2 ^ d ∧ w = 4 * 2 ^ d) (o : ℕ) :
    (fun n acc => f o n (if m < n then f (o + w) (n - m) acc else acc)) = runF u v dig (d + 1) o := by
  obtain ⟨rfl, rfl⟩ := e
  --> ⊢ (fun n acc => f o n (if 2 ^ d < n then f (o + 4 * 2 ^ d) (n - 2 ^ d) acc else acc)) = runF u v dig (d + 1) o
  rw [runF, ← h]; /-> ⊢ … = twiceF (2 ^ d) (4 * 2 ^ d) f o -/ rfl

open Lean Elab Tactic in
/-- Substitutes the local definitions before `n` in the goal, and writes the definition of `n` with `bindF`. -/
elab "open_until" n:ident : tactic => liftMetaTactic1 fun g => do
  let step (e : Expr) : Expr := Id.run do
    let mut e := e.headBeta
    while e.isLet && e.letName! != n.getId do e := e.letBody!.instantiate1 e.letValue!
    return mkApp3 (mkConst ``bindF) e.letType! e.letValue! (.lam n.getId e.letType! e.letBody! .default)
  let t := (← instantiateMVars (← g.getType)).consumeMData
  g.replaceTargetDefEq (mkApp2 t.appFn!.appFn! (step t.appFn!.appArg!) t.appArg!)

def sizeAt (i : ℕ) : ℕ → ℕ
  | 0 => 4
  | l + 1 => radix i (4 - l) * sizeAt i l

def stepAt (i : ℕ) : ℕ → ℕ
  | 0 => 4
  | l + 1 => stepAt i l * radix i l

def tableAt (i l : ℕ) (a : ℕ → ℕ) (e : ℕ) : ℕ → ℕ := redu (prime i) (opw (prime i) (root i) (e * sizeAt i l)) (sizeAt i l) (radix i (4 - l)) a

def treeAt (J i : ℕ) : ℕ → (ℕ → ℕ) → ℕ → ℕ
  | 0 => lastF (prime i) (stepAt i 5) (leafF (prime i) (root i) (4 * nodes i) (pointF (prime i) J))
  | l + 1 => stageF (prime i) (root i) (sizeAt i l) (radix i (4 - l)) (stepAt i (4 - l)) (treeAt J i l)

/-- Whatever digits the first part of `piece` finds, the rest of it checks them. -/
lemma piece_eq (J : ℕ) (P : ℕ → Prop) (h : ∀ dig, P (checkF J dig)) : P (piece J) := by
  delta piece
  extract_lets -underBinder -merge
  --> p0i256✝ : ℕ → ℕ → ℝ;  p0u256✝ : ℕ → ℕ → ℕ → ℝ;  p0i128✝ : ℕ → ℕ → ℝ;  p0u128✝ : ℕ → ℕ → ℕ → ℝ
  --> p0i64✝ : ℕ → ℕ → ℝ;  p0u64✝ : ℕ → ℕ → ℕ → ℝ;  p0i32✝ : ℕ → ℕ → ℝ;  p0u32✝ : ℕ → ℕ → ℕ → ℝ
  --> p0i16✝ : ℕ → ℕ → ℝ;  p0u16✝ : ℕ → ℕ → ℕ → ℝ;  p0i8✝ : ℕ → ℕ → ℝ;  p0u8✝ : ℕ → ℕ → ℕ → ℝ
  --> p0i4✝ : ℕ → ℕ → ℝ;  p0u4✝ : ℕ → ℕ → ℕ → ℝ;  p0i2✝ : ℕ → ℕ → ℝ;  p0u2✝ : ℕ → ℕ → ℕ → ℝ
  --> p0i1✝ p0m✝ : ℕ → ℕ → ℝ;  p0✝ h0s✝ h0s2✝ h0s8✝ h0s32✝ h0s128✝ h0s512✝ h0s2048✝ h0s8192✝ pi0✝ : ℕ → ℝ
  --> zeros0✝ : ℕ → ℕ;  x0n0✝ : ℕ → ℕ → ℝ;  w0n0✝ : ℕ → ℕ → ℕ;  x0n1✝ : ℕ → ℕ → ℝ;  w0n1✝ : ℕ → ℕ → ℕ
  --> x0n2✝ : ℕ → ℕ → ℝ;  w0n2✝ : ℕ → ℕ → ℕ;  x0n3✝ : ℕ → ℕ → ℝ;  w0n3✝ : ℕ → ℕ → ℕ;  x0n4✝ : ℕ → ℕ → ℝ
  --> w0n4✝ : ℕ → ℕ → ℕ;  x0n5✝ : ℕ → ℕ → ℝ;  w0n5✝ : ℕ → ℕ → ℕ;  x0n6✝ : ℕ → ℕ → ℝ;  w0n6✝ : ℕ → ℕ → ℕ
  --> x0n7✝ : ℕ → ℕ → ℝ;  w0n7✝ : ℕ → ℕ → ℕ;  x0n8✝ : ℕ → ℕ → ℝ;  w0n8✝ : ℕ → ℕ → ℕ;  x0n9✝ : ℕ → ℕ → ℝ
  --> w0n9✝ : ℕ → ℕ → ℕ;  x0n10✝ : ℕ → ℕ → ℝ;  w0n10✝ : ℕ → ℕ → ℕ;  x0n11✝ : ℕ → ℕ → ℝ;  w0n11✝ : ℕ → ℕ → ℕ
  --> x0n12✝ : ℕ → ℕ → ℝ;  w0n12✝ : ℕ → ℕ → ℕ;  x0n13✝ : ℕ → ℕ → ℝ;  w0n13✝ : ℕ → ℕ → ℕ;  x0n14✝ : ℕ → ℕ → ℝ
  --> w0n14✝ : ℕ → ℕ → ℕ;  x0n15✝ : ℕ → ℕ → ℝ;  w0n15✝ : ℕ → ℕ → ℕ;  x0n16✝ : ℕ → ℕ → ℝ;  w0n16✝ : ℕ → ℕ → ℕ
  --> x0n17✝ : ℕ → ℕ → ℝ;  w0n17✝ : ℕ → ℕ → ℕ;  x0n18✝ : ℕ → ℕ → ℝ;  w0n18✝ : ℕ → ℕ → ℕ;  x0n19✝ : ℕ → ℕ → ℝ
  --> w0n19✝ : ℕ → ℕ → ℕ;  x0n20✝ : ℕ → ℕ → ℝ;  w0n20✝ : ℕ → ℕ → ℕ;  x0n21✝ : ℕ → ℕ → ℝ;  w0n21✝ : ℕ → ℕ → ℕ
  --> x0n22✝ : ℕ → ℕ → ℝ;  w0n22✝ : ℕ → ℕ → ℕ;  x0n23✝ : ℕ → ℕ → ℝ;  w0n23✝ : ℕ → ℕ → ℕ;  x0n24✝ : ℕ → ℕ → ℝ
  --> w0n24✝ : ℕ → ℕ → ℕ;  x0n25✝ : ℕ → ℕ → ℝ;  w0n25✝ : ℕ → ℕ → ℕ;  x0n26✝ : ℕ → ℕ → ℝ;  w0n26✝ : ℕ → ℕ → ℕ
  --> x0n27✝ : ℕ → ℕ → ℝ;  w0n27✝ : ℕ → ℕ → ℕ;  x0n28✝ : ℕ → ℕ → ℝ;  w0n28✝ : ℕ → ℕ → ℕ;  x0n29✝ : ℕ → ℕ → ℝ
  --> w0n29✝ : ℕ → ℕ → ℕ;  x0n30✝ : ℕ → ℕ → ℝ;  w0n30✝ : ℕ → ℕ → ℕ;  x0n31✝ : ℕ → ℕ → ℝ
  --> w0n31✝ words0✝ : ℕ → ℕ → ℕ;  sqi256✝ : ℕ → ℕ → ℝ;  squ256✝ : ℕ → ℕ → ℕ → ℝ;  sqi128✝ : ℕ → ℕ → ℝ
  --> squ128✝ : ℕ → ℕ → ℕ → ℝ;  sqi64✝ : ℕ → ℕ → ℝ;  squ64✝ : ℕ → ℕ → ℕ → ℝ;  sqi32✝ : ℕ → ℕ → ℝ
  --> squ32✝ : ℕ → ℕ → ℕ → ℝ;  sqi16✝ : ℕ → ℕ → ℝ;  squ16✝ : ℕ → ℕ → ℕ → ℝ;  sqi8✝ : ℕ → ℕ → ℝ
  --> squ8✝ : ℕ → ℕ → ℕ → ℝ;  sqi4✝ : ℕ → ℕ → ℝ;  squ4✝ : ℕ → ℕ → ℕ → ℝ;  sqi2✝ : ℕ → ℕ → ℝ
  --> squ2✝ : ℕ → ℕ → ℕ → ℝ;  sqi1✝ sqm✝ : ℕ → ℕ → ℝ;  sq✝ : ℕ → ℝ
  --> sqlf1✝ sqlf2✝ sqlf4✝ sqlf8✝ sqlf16✝ sqlf32✝ sqlf64✝ sqlf128✝ sqlf256✝ sql✝ : ℕ → ℕ → ℝ
  --> lin✝ kernel✝ : ℕ → ℕ → ℕ → ℝ;  pivot✝ : ℕ → ℝ;  cross✝ known1✝ : ℕ → ℕ → ℕ;  limb1✝ : ℕ → ℕ → ℕ → ℕ
  --> hq1✝ : ℕ → ℕ;  pq1✝ : ℕ → ℕ → ℕ → ℕ
  --> omega1✝ t1f0✝ t1f1✝ t1f2✝ t1f3✝ t1f4✝ t1f5✝ t1s✝ t1b5✝ t1b4✝ t1b3✝ t1b2✝ t1b1✝ t1b0✝ t1y✝ : ℕ → ℕ
  --> y1at✝ : ℕ → ℕ → ℕ → ℕ;  crt1✝ : ℕ → ℕ → ℝ;  cube1✝ hlow1✝ plow1✝ res1✝ : ℕ → ℝ
  --> rl1f1✝ rl1f2✝ rl1f4✝ rl1f8✝ rl1f16✝ rl1f32✝ rl1f64✝ rl1f128✝ rl1f256✝ rl1✝ q1s1✝ : ℕ → ℕ → ℝ
  --> solve1✝ : ℕ → ℕ → ℝ → ℝ;  q1n2✝ : ℕ → ℝ;  q1s2✝ : ℕ → ℕ → ℝ;  q1n3✝ : ℕ → ℝ;  q1s3✝ : ℕ → ℕ → ℝ
  --> q1n4✝ : ℕ → ℝ;  q1s4✝ : ℕ → ℕ → ℝ;  q1n5✝ : ℕ → ℝ;  q1s5✝ : ℕ → ℕ → ℝ;  q1n6✝ : ℕ → ℝ
  --> q1s6✝ : ℕ → ℕ → ℝ;  q1n7✝ : ℕ → ℝ;  q1s7✝ : ℕ → ℕ → ℝ;  q1n8✝ : ℕ → ℝ;  q1s8✝ : ℕ → ℕ → ℝ
  --> q1n9✝ : ℕ → ℝ;  q1s9✝ : ℕ → ℕ → ℝ;  q1n10✝ : ℕ → ℝ;  q1s10✝ : ℕ → ℕ → ℝ;  q1n11✝ : ℕ → ℝ
  --> q1s11✝ : ℕ → ℕ → ℝ;  q1n12✝ : ℕ → ℝ;  q1s12✝ : ℕ → ℕ → ℝ;  q1n13✝ : ℕ → ℝ;  q1s13✝ : ℕ → ℕ → ℝ
  --> q1n14✝ : ℕ → ℝ;  q1s14✝ : ℕ → ℕ → ℝ;  q1n15✝ : ℕ → ℝ;  q1s15✝ : ℕ → ℕ → ℝ;  q1n16✝ : ℕ → ℝ
  --> q1s16✝ : ℕ → ℕ → ℝ;  q1n17✝ : ℕ → ℝ;  q1s17✝ : ℕ → ℕ → ℝ;  q1n18✝ : ℕ → ℝ;  q1s18✝ : ℕ → ℕ → ℝ
  --> q1n19✝ : ℕ → ℝ;  q1s19✝ : ℕ → ℕ → ℝ;  q1n20✝ : ℕ → ℝ;  q1s20✝ : ℕ → ℕ → ℝ;  q1n21✝ : ℕ → ℝ
  --> q1s21✝ : ℕ → ℕ → ℝ;  q1n22✝ : ℕ → ℝ;  q1s22✝ : ℕ → ℕ → ℝ;  q1n23✝ : ℕ → ℝ;  q1s23✝ : ℕ → ℕ → ℝ
  --> q1n24✝ : ℕ → ℝ;  q1s24✝ : ℕ → ℕ → ℝ;  q1n25✝ : ℕ → ℝ;  q1s25✝ : ℕ → ℕ → ℝ;  q1n26✝ : ℕ → ℝ
  --> q1s26✝ : ℕ → ℕ → ℝ;  q1n27✝ : ℕ → ℝ;  q1s27✝ : ℕ → ℕ → ℝ;  q1n28✝ : ℕ → ℝ;  q1s28✝ : ℕ → ℕ → ℝ
  --> q1n29✝ : ℕ → ℝ;  q1s29✝ : ℕ → ℕ → ℝ;  q1n30✝ : ℕ → ℝ;  q1s30✝ : ℕ → ℕ → ℝ;  q1n31✝ : ℕ → ℝ
  --> q1s31✝ : ℕ → ℕ → ℝ;  q1n32✝ : ℕ → ℝ;  q1s32✝ : ℕ → ℕ → ℝ;  q1n33✝ : ℕ → ℝ;  q1s33✝ : ℕ → ℕ → ℝ
  --> q1n34✝ : ℕ → ℝ;  q1s34✝ : ℕ → ℕ → ℝ;  q1n35✝ : ℕ → ℝ;  q1s35✝ : ℕ → ℕ → ℝ;  q1n36✝ : ℕ → ℝ
  --> q1s36✝ : ℕ → ℕ → ℝ;  q1n37✝ : ℕ → ℝ;  q1s37✝ : ℕ → ℕ → ℝ;  q1n38✝ : ℕ → ℝ;  q1s38✝ : ℕ → ℕ → ℝ
  --> q1n39✝ : ℕ → ℝ;  q1s39✝ : ℕ → ℕ → ℝ;  q1n40✝ : ℕ → ℝ;  q1s40✝ : ℕ → ℕ → ℝ;  q1n41✝ : ℕ → ℝ
  --> q1s41✝ : ℕ → ℕ → ℝ;  q1n42✝ : ℕ → ℝ;  q1s42✝ : ℕ → ℕ → ℝ;  q1n43✝ : ℕ → ℝ;  q1s43✝ : ℕ → ℕ → ℝ
  --> q1n44✝ : ℕ → ℝ;  q1s44✝ : ℕ → ℕ → ℝ;  q1n45✝ : ℕ → ℝ;  q1s45✝ : ℕ → ℕ → ℝ;  q1n46✝ : ℕ → ℝ
  --> q1s46✝ : ℕ → ℕ → ℝ;  q1n47✝ : ℕ → ℝ;  q1s47✝ : ℕ → ℕ → ℝ;  q1n48✝ : ℕ → ℝ;  q1s48✝ : ℕ → ℕ → ℝ
  --> q1n49✝ : ℕ → ℝ;  q1s49✝ : ℕ → ℕ → ℝ;  q1n50✝ : ℕ → ℝ;  q1s50✝ : ℕ → ℕ → ℝ;  q1n51✝ : ℕ → ℝ
  --> q1s51✝ : ℕ → ℕ → ℝ;  q1n52✝ : ℕ → ℝ;  q1s52✝ : ℕ → ℕ → ℝ;  q1n53✝ : ℕ → ℝ;  q1s53✝ : ℕ → ℕ → ℝ
  --> q1n54✝ : ℕ → ℝ;  q1s54✝ : ℕ → ℕ → ℝ;  q1n55✝ : ℕ → ℝ;  q1s55✝ : ℕ → ℕ → ℝ;  q1n56✝ : ℕ → ℝ
  --> q1s56✝ : ℕ → ℕ → ℝ;  q1n57✝ : ℕ → ℝ;  q1s57✝ : ℕ → ℕ → ℝ;  q1n58✝ : ℕ → ℝ;  q1s58✝ : ℕ → ℕ → ℝ
  --> q1n59✝ : ℕ → ℝ;  q1s59✝ : ℕ → ℕ → ℝ;  q1n60✝ : ℕ → ℝ;  q1s60✝ : ℕ → ℕ → ℝ;  q1n61✝ : ℕ → ℝ
  --> q1s61✝ : ℕ → ℕ → ℝ;  q1n62✝ : ℕ → ℝ;  q1s62✝ : ℕ → ℕ → ℝ;  q1n63✝ : ℕ → ℝ;  q1s63✝ : ℕ → ℕ → ℝ
  --> q1n64✝ : ℕ → ℝ;  q1s64✝ : ℕ → ℕ → ℝ;  q1n65✝ : ℕ → ℝ;  q1s65✝ : ℕ → ℕ → ℝ;  q1n66✝ : ℕ → ℝ
  --> q1s66✝ : ℕ → ℕ → ℝ;  q1n67✝ : ℕ → ℝ;  q1s67✝ : ℕ → ℕ → ℝ;  q1n68✝ : ℕ → ℝ;  q1s68✝ : ℕ → ℕ → ℝ
  --> q1n69✝ : ℕ → ℝ;  q1s69✝ : ℕ → ℕ → ℝ;  q1n70✝ : ℕ → ℝ;  q1s70✝ : ℕ → ℕ → ℝ;  q1n71✝ : ℕ → ℝ
  --> q1s71✝ p1i256✝ : ℕ → ℕ → ℝ;  p1u256✝ : ℕ → ℕ → ℕ → ℝ;  p1i128✝ : ℕ → ℕ → ℝ;  p1u128✝ : ℕ → ℕ → ℕ → ℝ
  --> p1i64✝ : ℕ → ℕ → ℝ;  p1u64✝ : ℕ → ℕ → ℕ → ℝ;  p1i32✝ : ℕ → ℕ → ℝ;  p1u32✝ : ℕ → ℕ → ℕ → ℝ
  --> p1i16✝ : ℕ → ℕ → ℝ;  p1u16✝ : ℕ → ℕ → ℕ → ℝ;  p1i8✝ : ℕ → ℕ → ℝ;  p1u8✝ : ℕ → ℕ → ℕ → ℝ
  --> p1i4✝ : ℕ → ℕ → ℝ;  p1u4✝ : ℕ → ℕ → ℕ → ℝ;  p1i2✝ : ℕ → ℕ → ℝ;  p1u2✝ : ℕ → ℕ → ℕ → ℝ
  --> p1i1✝ p1m✝ : ℕ → ℕ → ℝ;  p1✝ h1s✝ h1s2✝ h1s8✝ h1s32✝ h1s128✝ h1s512✝ h1s2048✝ h1s8192✝ pi1✝ : ℕ → ℝ
  --> zeros1✝ : ℕ → ℕ;  x1n0✝ : ℕ → ℕ → ℝ;  w1n0✝ : ℕ → ℕ → ℕ;  x1n1✝ : ℕ → ℕ → ℝ;  w1n1✝ : ℕ → ℕ → ℕ
  --> x1n2✝ : ℕ → ℕ → ℝ;  w1n2✝ : ℕ → ℕ → ℕ;  x1n3✝ : ℕ → ℕ → ℝ;  w1n3✝ : ℕ → ℕ → ℕ;  x1n4✝ : ℕ → ℕ → ℝ
  --> w1n4✝ : ℕ → ℕ → ℕ;  x1n5✝ : ℕ → ℕ → ℝ;  w1n5✝ : ℕ → ℕ → ℕ;  x1n6✝ : ℕ → ℕ → ℝ;  w1n6✝ : ℕ → ℕ → ℕ
  --> x1n7✝ : ℕ → ℕ → ℝ;  w1n7✝ : ℕ → ℕ → ℕ;  x1n8✝ : ℕ → ℕ → ℝ;  w1n8✝ : ℕ → ℕ → ℕ;  x1n9✝ : ℕ → ℕ → ℝ
  --> w1n9✝ : ℕ → ℕ → ℕ;  x1n10✝ : ℕ → ℕ → ℝ;  w1n10✝ : ℕ → ℕ → ℕ;  x1n11✝ : ℕ → ℕ → ℝ;  w1n11✝ : ℕ → ℕ → ℕ
  --> x1n12✝ : ℕ → ℕ → ℝ;  w1n12✝ : ℕ → ℕ → ℕ;  x1n13✝ : ℕ → ℕ → ℝ;  w1n13✝ : ℕ → ℕ → ℕ;  x1n14✝ : ℕ → ℕ → ℝ
  --> w1n14✝ : ℕ → ℕ → ℕ;  x1n15✝ : ℕ → ℕ → ℝ;  w1n15✝ : ℕ → ℕ → ℕ;  x1n16✝ : ℕ → ℕ → ℝ;  w1n16✝ : ℕ → ℕ → ℕ
  --> x1n17✝ : ℕ → ℕ → ℝ;  w1n17✝ : ℕ → ℕ → ℕ;  x1n18✝ : ℕ → ℕ → ℝ;  w1n18✝ : ℕ → ℕ → ℕ;  x1n19✝ : ℕ → ℕ → ℝ
  --> w1n19✝ : ℕ → ℕ → ℕ;  x1n20✝ : ℕ → ℕ → ℝ;  w1n20✝ : ℕ → ℕ → ℕ;  x1n21✝ : ℕ → ℕ → ℝ;  w1n21✝ : ℕ → ℕ → ℕ
  --> x1n22✝ : ℕ → ℕ → ℝ;  w1n22✝ : ℕ → ℕ → ℕ;  x1n23✝ : ℕ → ℕ → ℝ;  w1n23✝ : ℕ → ℕ → ℕ;  x1n24✝ : ℕ → ℕ → ℝ
  --> w1n24✝ : ℕ → ℕ → ℕ;  x1n25✝ : ℕ → ℕ → ℝ;  w1n25✝ : ℕ → ℕ → ℕ;  x1n26✝ : ℕ → ℕ → ℝ;  w1n26✝ : ℕ → ℕ → ℕ
  --> x1n27✝ : ℕ → ℕ → ℝ;  w1n27✝ : ℕ → ℕ → ℕ;  x1n28✝ : ℕ → ℕ → ℝ;  w1n28✝ : ℕ → ℕ → ℕ;  x1n29✝ : ℕ → ℕ → ℝ
  --> w1n29✝ : ℕ → ℕ → ℕ;  x1n30✝ : ℕ → ℕ → ℝ;  w1n30✝ : ℕ → ℕ → ℕ;  x1n31✝ : ℕ → ℕ → ℝ
  --> w1n31✝ words1✝ known2✝ : ℕ → ℕ → ℕ;  limb2✝ : ℕ → ℕ → ℕ → ℕ;  hq2✝ : ℕ → ℕ;  pq2✝ : ℕ → ℕ → ℕ → ℕ
  --> omega2✝ t2f0✝ t2f1✝ t2f2✝ t2f3✝ t2f4✝ t2f5✝ t2s✝ t2b5✝ t2b4✝ t2b3✝ t2b2✝ t2b1✝ t2b0✝ t2y✝ : ℕ → ℕ
  --> y2at✝ : ℕ → ℕ → ℕ → ℕ;  crt2✝ : ℕ → ℕ → ℝ;  cube2✝ hlow2✝ plow2✝ res2✝ : ℕ → ℝ
  --> rl2f1✝ rl2f2✝ rl2f4✝ rl2f8✝ rl2f16✝ rl2f32✝ rl2f64✝ rl2f128✝ rl2f256✝ rl2✝ q2s1✝ : ℕ → ℕ → ℝ
  --> solve2✝ : ℕ → ℕ → ℝ → ℝ;  q2n2✝ : ℕ → ℝ;  q2s2✝ : ℕ → ℕ → ℝ;  q2n3✝ : ℕ → ℝ;  q2s3✝ : ℕ → ℕ → ℝ
  --> q2n4✝ : ℕ → ℝ;  q2s4✝ : ℕ → ℕ → ℝ;  q2n5✝ : ℕ → ℝ;  q2s5✝ : ℕ → ℕ → ℝ;  q2n6✝ : ℕ → ℝ
  --> q2s6✝ : ℕ → ℕ → ℝ;  q2n7✝ : ℕ → ℝ;  q2s7✝ : ℕ → ℕ → ℝ;  q2n8✝ : ℕ → ℝ;  q2s8✝ : ℕ → ℕ → ℝ
  --> q2n9✝ : ℕ → ℝ;  q2s9✝ : ℕ → ℕ → ℝ;  q2n10✝ : ℕ → ℝ;  q2s10✝ : ℕ → ℕ → ℝ;  q2n11✝ : ℕ → ℝ
  --> q2s11✝ : ℕ → ℕ → ℝ;  q2n12✝ : ℕ → ℝ;  q2s12✝ : ℕ → ℕ → ℝ;  q2n13✝ : ℕ → ℝ;  q2s13✝ : ℕ → ℕ → ℝ
  --> q2n14✝ : ℕ → ℝ;  q2s14✝ : ℕ → ℕ → ℝ;  q2n15✝ : ℕ → ℝ;  q2s15✝ : ℕ → ℕ → ℝ;  q2n16✝ : ℕ → ℝ
  --> q2s16✝ : ℕ → ℕ → ℝ;  q2n17✝ : ℕ → ℝ;  q2s17✝ : ℕ → ℕ → ℝ;  q2n18✝ : ℕ → ℝ;  q2s18✝ : ℕ → ℕ → ℝ
  --> q2n19✝ : ℕ → ℝ;  q2s19✝ : ℕ → ℕ → ℝ;  q2n20✝ : ℕ → ℝ;  q2s20✝ : ℕ → ℕ → ℝ;  q2n21✝ : ℕ → ℝ
  --> q2s21✝ : ℕ → ℕ → ℝ;  q2n22✝ : ℕ → ℝ;  q2s22✝ : ℕ → ℕ → ℝ;  q2n23✝ : ℕ → ℝ;  q2s23✝ : ℕ → ℕ → ℝ
  --> q2n24✝ : ℕ → ℝ;  q2s24✝ : ℕ → ℕ → ℝ;  q2n25✝ : ℕ → ℝ;  q2s25✝ : ℕ → ℕ → ℝ;  q2n26✝ : ℕ → ℝ
  --> q2s26✝ : ℕ → ℕ → ℝ;  q2n27✝ : ℕ → ℝ;  q2s27✝ : ℕ → ℕ → ℝ;  q2n28✝ : ℕ → ℝ;  q2s28✝ : ℕ → ℕ → ℝ
  --> q2n29✝ : ℕ → ℝ;  q2s29✝ : ℕ → ℕ → ℝ;  q2n30✝ : ℕ → ℝ;  q2s30✝ : ℕ → ℕ → ℝ;  q2n31✝ : ℕ → ℝ
  --> q2s31✝ : ℕ → ℕ → ℝ;  q2n32✝ : ℕ → ℝ;  q2s32✝ : ℕ → ℕ → ℝ;  q2n33✝ : ℕ → ℝ;  q2s33✝ : ℕ → ℕ → ℝ
  --> q2n34✝ : ℕ → ℝ;  q2s34✝ : ℕ → ℕ → ℝ;  q2n35✝ : ℕ → ℝ;  q2s35✝ : ℕ → ℕ → ℝ;  q2n36✝ : ℕ → ℝ
  --> q2s36✝ : ℕ → ℕ → ℝ;  q2n37✝ : ℕ → ℝ;  q2s37✝ : ℕ → ℕ → ℝ;  q2n38✝ : ℕ → ℝ;  q2s38✝ : ℕ → ℕ → ℝ
  --> q2n39✝ : ℕ → ℝ;  q2s39✝ : ℕ → ℕ → ℝ;  q2n40✝ : ℕ → ℝ;  q2s40✝ : ℕ → ℕ → ℝ;  q2n41✝ : ℕ → ℝ
  --> q2s41✝ : ℕ → ℕ → ℝ;  q2n42✝ : ℕ → ℝ;  q2s42✝ : ℕ → ℕ → ℝ;  q2n43✝ : ℕ → ℝ;  q2s43✝ : ℕ → ℕ → ℝ
  --> q2n44✝ : ℕ → ℝ;  q2s44✝ : ℕ → ℕ → ℝ;  q2n45✝ : ℕ → ℝ;  q2s45✝ : ℕ → ℕ → ℝ;  q2n46✝ : ℕ → ℝ
  --> q2s46✝ : ℕ → ℕ → ℝ;  q2n47✝ : ℕ → ℝ;  q2s47✝ : ℕ → ℕ → ℝ;  q2n48✝ : ℕ → ℝ;  q2s48✝ : ℕ → ℕ → ℝ
  --> q2n49✝ : ℕ → ℝ;  q2s49✝ : ℕ → ℕ → ℝ;  q2n50✝ : ℕ → ℝ;  q2s50✝ : ℕ → ℕ → ℝ;  q2n51✝ : ℕ → ℝ
  --> q2s51✝ : ℕ → ℕ → ℝ;  q2n52✝ : ℕ → ℝ;  q2s52✝ : ℕ → ℕ → ℝ;  q2n53✝ : ℕ → ℝ;  q2s53✝ : ℕ → ℕ → ℝ
  --> q2n54✝ : ℕ → ℝ;  q2s54✝ : ℕ → ℕ → ℝ;  q2n55✝ : ℕ → ℝ;  q2s55✝ : ℕ → ℕ → ℝ;  q2n56✝ : ℕ → ℝ
  --> q2s56✝ : ℕ → ℕ → ℝ;  q2n57✝ : ℕ → ℝ;  q2s57✝ : ℕ → ℕ → ℝ;  q2n58✝ : ℕ → ℝ;  q2s58✝ : ℕ → ℕ → ℝ
  --> q2n59✝ : ℕ → ℝ;  q2s59✝ : ℕ → ℕ → ℝ;  q2n60✝ : ℕ → ℝ;  q2s60✝ : ℕ → ℕ → ℝ;  q2n61✝ : ℕ → ℝ
  --> q2s61✝ : ℕ → ℕ → ℝ;  q2n62✝ : ℕ → ℝ;  q2s62✝ : ℕ → ℕ → ℝ;  q2n63✝ : ℕ → ℝ;  q2s63✝ : ℕ → ℕ → ℝ
  --> q2n64✝ : ℕ → ℝ;  q2s64✝ : ℕ → ℕ → ℝ;  q2n65✝ : ℕ → ℝ;  q2s65✝ : ℕ → ℕ → ℝ;  q2n66✝ : ℕ → ℝ
  --> q2s66✝ : ℕ → ℕ → ℝ;  q2n67✝ : ℕ → ℝ;  q2s67✝ : ℕ → ℕ → ℝ;  q2n68✝ : ℕ → ℝ;  q2s68✝ : ℕ → ℕ → ℝ
  --> q2n69✝ : ℕ → ℝ;  q2s69✝ : ℕ → ℕ → ℝ;  q2n70✝ : ℕ → ℝ;  q2s70✝ : ℕ → ℕ → ℝ;  q2n71✝ : ℕ → ℝ
  --> q2s71✝ : ℕ → ℕ → ℝ;  q2n72✝ : ℕ → ℝ;  q2s72✝ : ℕ → ℕ → ℝ;  q2n73✝ : ℕ → ℝ;  q2s73✝ : ℕ → ℕ → ℝ
  --> q2n74✝ : ℕ → ℝ;  q2s74✝ : ℕ → ℕ → ℝ;  q2n75✝ : ℕ → ℝ;  q2s75✝ : ℕ → ℕ → ℝ;  q2n76✝ : ℕ → ℝ
  --> q2s76✝ : ℕ → ℕ → ℝ;  q2n77✝ : ℕ → ℝ;  q2s77✝ : ℕ → ℕ → ℝ;  q2n78✝ : ℕ → ℝ;  q2s78✝ : ℕ → ℕ → ℝ
  --> q2n79✝ : ℕ → ℝ;  q2s79✝ : ℕ → ℕ → ℝ;  q2n80✝ : ℕ → ℝ;  q2s80✝ : ℕ → ℕ → ℝ;  q2n81✝ : ℕ → ℝ
  --> q2s81✝ : ℕ → ℕ → ℝ;  q2n82✝ : ℕ → ℝ;  q2s82✝ : ℕ → ℕ → ℝ;  q2n83✝ : ℕ → ℝ;  q2s83✝ : ℕ → ℕ → ℝ
  --> q2n84✝ : ℕ → ℝ;  q2s84✝ : ℕ → ℕ → ℝ;  q2n85✝ : ℕ → ℝ;  q2s85✝ : ℕ → ℕ → ℝ;  q2n86✝ : ℕ → ℝ
  --> q2s86✝ : ℕ → ℕ → ℝ;  q2n87✝ : ℕ → ℝ;  q2s87✝ : ℕ → ℕ → ℝ;  q2n88✝ : ℕ → ℝ;  q2s88✝ : ℕ → ℕ → ℝ
  --> q2n89✝ : ℕ → ℝ;  q2s89✝ : ℕ → ℕ → ℝ;  q2n90✝ : ℕ → ℝ;  q2s90✝ : ℕ → ℕ → ℝ;  q2n91✝ : ℕ → ℝ
  --> q2s91✝ : ℕ → ℕ → ℝ;  q2n92✝ : ℕ → ℝ;  q2s92✝ : ℕ → ℕ → ℝ;  q2n93✝ : ℕ → ℝ;  q2s93✝ : ℕ → ℕ → ℝ
  --> q2n94✝ : ℕ → ℝ;  q2s94✝ : ℕ → ℕ → ℝ;  q2n95✝ : ℕ → ℝ;  q2s95✝ : ℕ → ℕ → ℝ;  q2n96✝ : ℕ → ℝ
  --> q2s96✝ : ℕ → ℕ → ℝ;  q2n97✝ : ℕ → ℝ;  q2s97✝ : ℕ → ℕ → ℝ;  q2n98✝ : ℕ → ℝ;  q2s98✝ : ℕ → ℕ → ℝ
  --> q2n99✝ : ℕ → ℝ;  q2s99✝ : ℕ → ℕ → ℝ;  q2n100✝ : ℕ → ℝ;  q2s100✝ : ℕ → ℕ → ℝ;  q2n101✝ : ℕ → ℝ
  --> q2s101✝ : ℕ → ℕ → ℝ;  q2n102✝ : ℕ → ℝ;  q2s102✝ : ℕ → ℕ → ℝ;  q2n103✝ : ℕ → ℝ;  q2s103✝ : ℕ → ℕ → ℝ
  --> q2n104✝ : ℕ → ℝ;  q2s104✝ : ℕ → ℕ → ℝ;  q2n105✝ : ℕ → ℝ;  q2s105✝ : ℕ → ℕ → ℝ;  q2n106✝ : ℕ → ℝ
  --> q2s106✝ : ℕ → ℕ → ℝ;  q2n107✝ : ℕ → ℝ;  q2s107✝ : ℕ → ℕ → ℝ;  q2n108✝ : ℕ → ℝ;  q2s108✝ : ℕ → ℕ → ℝ
  --> q2n109✝ : ℕ → ℝ;  q2s109✝ : ℕ → ℕ → ℝ;  q2n110✝ : ℕ → ℝ;  q2s110✝ : ℕ → ℕ → ℝ;  q2n111✝ : ℕ → ℝ
  --> q2s111✝ p2i256✝ : ℕ → ℕ → ℝ;  p2u256✝ : ℕ → ℕ → ℕ → ℝ;  p2i128✝ : ℕ → ℕ → ℝ;  p2u128✝ : ℕ → ℕ → ℕ → ℝ
  --> p2i64✝ : ℕ → ℕ → ℝ;  p2u64✝ : ℕ → ℕ → ℕ → ℝ;  p2i32✝ : ℕ → ℕ → ℝ;  p2u32✝ : ℕ → ℕ → ℕ → ℝ
  --> p2i16✝ : ℕ → ℕ → ℝ;  p2u16✝ : ℕ → ℕ → ℕ → ℝ;  p2i8✝ : ℕ → ℕ → ℝ;  p2u8✝ : ℕ → ℕ → ℕ → ℝ
  --> p2i4✝ : ℕ → ℕ → ℝ;  p2u4✝ : ℕ → ℕ → ℕ → ℝ;  p2i2✝ : ℕ → ℕ → ℝ;  p2u2✝ : ℕ → ℕ → ℕ → ℝ
  --> p2i1✝ p2m✝ : ℕ → ℕ → ℝ;  p2✝ h2s✝ h2s2✝ h2s8✝ h2s32✝ h2s128✝ h2s512✝ h2s2048✝ h2s8192✝ pi2✝ : ℕ → ℝ
  --> zeros2✝ : ℕ → ℕ;  x2n0✝ : ℕ → ℕ → ℝ;  w2n0✝ : ℕ → ℕ → ℕ;  x2n1✝ : ℕ → ℕ → ℝ;  w2n1✝ : ℕ → ℕ → ℕ
  --> x2n2✝ : ℕ → ℕ → ℝ;  w2n2✝ : ℕ → ℕ → ℕ;  x2n3✝ : ℕ → ℕ → ℝ;  w2n3✝ : ℕ → ℕ → ℕ;  x2n4✝ : ℕ → ℕ → ℝ
  --> w2n4✝ : ℕ → ℕ → ℕ;  x2n5✝ : ℕ → ℕ → ℝ;  w2n5✝ : ℕ → ℕ → ℕ;  x2n6✝ : ℕ → ℕ → ℝ;  w2n6✝ : ℕ → ℕ → ℕ
  --> x2n7✝ : ℕ → ℕ → ℝ;  w2n7✝ : ℕ → ℕ → ℕ;  x2n8✝ : ℕ → ℕ → ℝ;  w2n8✝ : ℕ → ℕ → ℕ;  x2n9✝ : ℕ → ℕ → ℝ
  --> w2n9✝ : ℕ → ℕ → ℕ;  x2n10✝ : ℕ → ℕ → ℝ;  w2n10✝ : ℕ → ℕ → ℕ;  x2n11✝ : ℕ → ℕ → ℝ;  w2n11✝ : ℕ → ℕ → ℕ
  --> x2n12✝ : ℕ → ℕ → ℝ;  w2n12✝ : ℕ → ℕ → ℕ;  x2n13✝ : ℕ → ℕ → ℝ;  w2n13✝ : ℕ → ℕ → ℕ;  x2n14✝ : ℕ → ℕ → ℝ
  --> w2n14✝ : ℕ → ℕ → ℕ;  x2n15✝ : ℕ → ℕ → ℝ;  w2n15✝ : ℕ → ℕ → ℕ;  x2n16✝ : ℕ → ℕ → ℝ;  w2n16✝ : ℕ → ℕ → ℕ
  --> x2n17✝ : ℕ → ℕ → ℝ;  w2n17✝ : ℕ → ℕ → ℕ;  x2n18✝ : ℕ → ℕ → ℝ;  w2n18✝ : ℕ → ℕ → ℕ;  x2n19✝ : ℕ → ℕ → ℝ
  --> w2n19✝ : ℕ → ℕ → ℕ;  x2n20✝ : ℕ → ℕ → ℝ;  w2n20✝ : ℕ → ℕ → ℕ;  x2n21✝ : ℕ → ℕ → ℝ;  w2n21✝ : ℕ → ℕ → ℕ
  --> x2n22✝ : ℕ → ℕ → ℝ;  w2n22✝ : ℕ → ℕ → ℕ;  x2n23✝ : ℕ → ℕ → ℝ;  w2n23✝ : ℕ → ℕ → ℕ;  x2n24✝ : ℕ → ℕ → ℝ
  --> w2n24✝ : ℕ → ℕ → ℕ;  x2n25✝ : ℕ → ℕ → ℝ;  w2n25✝ : ℕ → ℕ → ℕ;  x2n26✝ : ℕ → ℕ → ℝ;  w2n26✝ : ℕ → ℕ → ℕ
  --> x2n27✝ : ℕ → ℕ → ℝ;  w2n27✝ : ℕ → ℕ → ℕ;  x2n28✝ : ℕ → ℕ → ℝ;  w2n28✝ : ℕ → ℕ → ℕ;  x2n29✝ : ℕ → ℕ → ℝ
  --> w2n29✝ : ℕ → ℕ → ℕ;  x2n30✝ : ℕ → ℕ → ℝ;  w2n30✝ : ℕ → ℕ → ℕ;  x2n31✝ : ℕ → ℕ → ℝ
  --> w2n31✝ words2✝ : ℕ → ℕ → ℕ;  dig✝ channels✝ : ℕ → ℕ;  size✝ : ℕ → ℝ
  --> ⊢ P (if ∑ k ∈ range terms, size✝ k * (2 * rho ^ k) ≤ 2 ^ normbits J ∧ (∑ k ∈ range terms, size✝ k * if k = 0 then 1 else 2) ≤ norm1 J * 2 ^ scale then ∑ i ∈ range ((primes + 1) / 2), channels✝ i else 1)
  rename_i dig channels size
  --> dig channels : ℕ → ℕ;  size : ℕ → ℝ
  --> ⊢ P (if ∑ k ∈ range terms, size k * (2 * rho ^ k) ≤ 2 ^ normbits J ∧ (∑ k ∈ range terms, size k * if k = 0 then 1 else 2) ≤ norm1 J * 2 ^ scale then ∑ i ∈ range ((primes + 1) / 2), channels i else 1)
  clear_value dig
  suffices e : channels = pairF J dig by clear_value channels; subst e; /-> ⊢ P (if … then ∑ i ∈ range ((primes + 1) / 2), pairF J dig i else 1) -/ exact h dig
  clear * -
  ext p
  --> p : ℕ  ⊢ channels p = pairF J dig p
  unfold channels
  open_until run1
  refine bind_eq (runF (prime (2 * p + 0)) (prime (2 * p + 1)) dig 0) (fun _ => rfl) fun run h => ?_
  --> run : ℕ → ℕ → ℕ → ℕ;  h : run = runF (prime (2 * p + 0)) (prime (2 * p + 1)) dig 0  ⊢ (long)
  open_until run2
  refine bind_eq _ (run_link h (m := 1) (w := 4) (by decide)) fun run h => ?_
  --> h✝ : run✝ = runF (prime (2 * p + 0)) (prime (2 * p + 1)) dig 0
  --> h : run = runF (prime (2 * p + 0)) (prime (2 * p + 1)) dig (0 + 1)  ⊢ (long)
  open_until run4
  refine bind_eq _ (run_link h (m := 2) (w := 8) (by decide)) fun run h => ?_
  --> h✝¹ : run✝¹ = runF (prime (2 * p + 0)) (prime (2 * p + 1)) dig 0
  --> h✝ : run✝ = runF (prime (2 * p + 0)) (prime (2 * p + 1)) dig (0 + 1)
  --> h : run = runF (prime (2 * p + 0)) (prime (2 * p + 1)) dig (0 + 1 + 1)  ⊢ (long)
  open_until run8
  refine bind_eq _ (run_link h (m := 4) (w := 16) (by decide)) fun run h => ?_
  --> h✝² : run✝² = runF (prime (2 * p + 0)) (prime (2 * p + 1)) dig 0
  --> h✝¹ : run✝¹ = runF (prime (2 * p + 0)) (prime (2 * p + 1)) dig (0 + 1)
  --> h✝ : run✝ = runF (prime (2 * p + 0)) (prime (2 * p + 1)) dig (0 + 1 + 1)
  --> h : run = runF (prime (2 * p + 0)) (prime (2 * p + 1)) dig (0 + 1 + 1 + 1)  ⊢ (long)
  open_until run16
  refine bind_eq _ (run_link h (m := 8) (w := 32) (by decide)) fun run h => ?_
  --> h✝³ : run✝³ = runF (prime (2 * p + 0)) (prime (2 * p + 1)) dig 0
  --> h✝² : run✝² = runF (prime (2 * p + 0)) (prime (2 * p + 1)) dig (0 + 1)
  --> h✝¹ : run✝¹ = runF (prime (2 * p + 0)) (prime (2 * p + 1)) dig (0 + 1 + 1)
  --> h✝ : run✝ = runF (prime (2 * p + 0)) (prime (2 * p + 1)) dig (0 + 1 + 1 + 1)
  --> h : run = runF (prime (2 * p + 0)) (prime (2 * p + 1)) dig (0 + 1 + 1 + 1 + 1)  ⊢ (long)
  open_until run32
  refine bind_eq _ (run_link h (m := 16) (w := 64) (by decide)) fun run h => ?_
  --> h✝⁴ : run✝⁴ = runF (prime (2 * p + 0)) (prime (2 * p + 1)) dig 0
  --> h✝³ : run✝³ = runF (prime (2 * p + 0)) (prime (2 * p + 1)) dig (0 + 1)
  --> h✝² : run✝² = runF (prime (2 * p + 0)) (prime (2 * p + 1)) dig (0 + 1 + 1)
  --> h✝¹ : run✝¹ = runF (prime (2 * p + 0)) (prime (2 * p + 1)) dig (0 + 1 + 1 + 1)
  --> h✝ : run✝ = runF (prime (2 * p + 0)) (prime (2 * p + 1)) dig (0 + 1 + 1 + 1 + 1)
  --> h : run = runF (prime (2 * p + 0)) (prime (2 * p + 1)) dig (0 + 1 + 1 + 1 + 1 + 1)  ⊢ (long)
  open_until run64
  refine bind_eq _ (run_link h (m := 32) (w := 128) (by decide)) fun run h => ?_
  --> h✝⁵ : run✝⁵ = runF (prime (2 * p + 0)) (prime (2 * p + 1)) dig 0
  --> h✝⁴ : run✝⁴ = runF (prime (2 * p + 0)) (prime (2 * p + 1)) dig (0 + 1)
  --> h✝³ : run✝³ = runF (prime (2 * p + 0)) (prime (2 * p + 1)) dig (0 + 1 + 1)
  --> h✝² : run✝² = runF (prime (2 * p + 0)) (prime (2 * p + 1)) dig (0 + 1 + 1 + 1)
  --> h✝¹ : run✝¹ = runF (prime (2 * p + 0)) (prime (2 * p + 1)) dig (0 + 1 + 1 + 1 + 1)
  --> h✝ : run✝ = runF (prime (2 * p + 0)) (prime (2 * p + 1)) dig (0 + 1 + 1 + 1 + 1 + 1)
  --> h : run = runF (prime (2 * p + 0)) (prime (2 * p + 1)) dig (0 + 1 + 1 + 1 + 1 + 1 + 1)  ⊢ (long)
  open_until run128
  refine bind_eq _ (run_link h (m := 64) (w := 256) (by decide)) fun run h => ?_
  --> h✝⁶ : run✝⁶ = runF (prime (2 * p + 0)) (prime (2 * p + 1)) dig 0
  --> h✝⁵ : run✝⁵ = runF (prime (2 * p + 0)) (prime (2 * p + 1)) dig (0 + 1)
  --> h✝⁴ : run✝⁴ = runF (prime (2 * p + 0)) (prime (2 * p + 1)) dig (0 + 1 + 1)
  --> h✝³ : run✝³ = runF (prime (2 * p + 0)) (prime (2 * p + 1)) dig (0 + 1 + 1 + 1)
  --> h✝² : run✝² = runF (prime (2 * p + 0)) (prime (2 * p + 1)) dig (0 + 1 + 1 + 1 + 1)
  --> h✝¹ : run✝¹ = runF (prime (2 * p + 0)) (prime (2 * p + 1)) dig (0 + 1 + 1 + 1 + 1 + 1)
  --> h✝ : run✝ = runF (prime (2 * p + 0)) (prime (2 * p + 1)) dig (0 + 1 + 1 + 1 + 1 + 1 + 1)
  --> h : run = runF (prime (2 * p + 0)) (prime (2 * p + 1)) dig (0 + 1 + 1 + 1 + 1 + 1 + 1 + 1)  ⊢ (long)
  open_until run256
  refine bind_eq _ (run_link h (m := 128) (w := 512) (by decide)) fun run h => ?_
  --> h✝⁷ : run✝⁷ = runF (prime (2 * p + 0)) (prime (2 * p + 1)) dig 0
  --> h✝⁶ : run✝⁶ = runF (prime (2 * p + 0)) (prime (2 * p + 1)) dig (0 + 1)
  --> h✝⁵ : run✝⁵ = runF (prime (2 * p + 0)) (prime (2 * p + 1)) dig (0 + 1 + 1)
  --> h✝⁴ : run✝⁴ = runF (prime (2 * p + 0)) (prime (2 * p + 1)) dig (0 + 1 + 1 + 1)
  --> h✝³ : run✝³ = runF (prime (2 * p + 0)) (prime (2 * p + 1)) dig (0 + 1 + 1 + 1 + 1)
  --> h✝² : run✝² = runF (prime (2 * p + 0)) (prime (2 * p + 1)) dig (0 + 1 + 1 + 1 + 1 + 1)
  --> h✝¹ : run✝¹ = runF (prime (2 * p + 0)) (prime (2 * p + 1)) dig (0 + 1 + 1 + 1 + 1 + 1 + 1)
  --> h✝ : run✝ = runF (prime (2 * p + 0)) (prime (2 * p + 1)) dig (0 + 1 + 1 + 1 + 1 + 1 + 1 + 1)
  --> h : run = runF (prime (2 * p + 0)) (prime (2 * p + 1)) dig (0 + 1 + 1 + 1 + 1 + 1 + 1 + 1 + 1)
  --> ⊢ (long)
  open_until channel
  refine bind_eq (fun s => channelF J (redF (prime (2 * p + s)) J s run) (2 * p + s)) (fun s => ?_) (by rintro _ rfl; subst h; /-> h : run = runF (prime (2 * p + 0)) (prime (2 * p + 1)) dig (0 + 1 + 1 + 1 + 1 + 1 + 1 + 1)  ⊢ (fun s => channelF J (redF (prime (2 * p + s)) J s (runF (prime (2 * p + 0)) (prime (2 * p + 1)) dig (0 + 1 + 1 + 1 + 1 + 1 + 1 + 1 + 1))) (2 * p + s)) 0 + (fun s => channelF J (redF (prime (2 * p + s)) J s (runF (prime (2 * p + 0)) (prime (2 * p + 1)) dig (0 + 1 + 1 + 1 + 1 + 1 + 1 + 1 + 1))) (2 * p + s)) 1 = pairF J dig p -/ rfl)
  --> s : ℕ  ⊢ (long)
  open_until i
  generalize 2 * p + s = i
  --> i : ℕ  ⊢ (long)
  delta bindF
  open_until a0
  refine bind_eq (foldF (prime i) (nodes i) (pw (prime i) (root i) (nodes i)) (redF (prime i) J s run)) (fun _ => rfl) fun a h => ?_
  --> a : ℕ → ℕ
  --> h : a = foldF (prime i) (nodes i) (pw (prime i) (root i) (nodes i)) (redF (prime i) J s run)
  --> ⊢ (long)
  open_until stage1
  refine bind_eq (fun e => treeAt J i 4 (tableAt i 4 a e) e) (fun e => ?_) (by rintro _ rfl; subst h; /-> h : run = runF (prime (2 * p + 0)) (prime (2 * p + 1)) dig (0 + 1 + 1 + 1 + 1 + 1 + 1 + 1 + 1)  ⊢ (long) -/ rfl)
  --> e : ℕ  ⊢ (long)
  open_until a1
  refine bind_eq (tableAt i 4 a e) (fun _ => rfl) fun a h => ?_
  --> h✝ : a✝ = foldF (prime i) (nodes i) (pw (prime i) (root i) (nodes i)) (redF (prime i) J s run)
  --> h : a = tableAt i 4 a✝ e  ⊢ (long)
  open_until stage2
  refine bind_eq (fun e => treeAt J i 3 (tableAt i 3 a e) e) (fun e => ?_) (by rintro _ rfl; subst h; /-> h : a = foldF (prime i) (nodes i) (pw (prime i) (root i) (nodes i)) (redF (prime i) J s run)  ⊢ (have part2 := fun j => (fun e_1 => treeAt J i 3 (tableAt i 3 (tableAt i 4 a e) e_1) e_1) (e + 4 * radix i 0 * j); (∑ j ∈ range (radix i 1), part2 j % 4294967296) % prime i + 4294967296 * ((∑ j ∈ range (radix i 1), part2 j / 4294967296) % prime i)) = treeAt J i 4 (tableAt i 4 a e) e -/ rfl)
  --> h : a = tableAt i 4 a✝ e✝  ⊢ (long)
  open_until a2
  refine bind_eq (tableAt i 3 a e) (fun _ => rfl) fun a h => ?_
  --> h✝¹ : a✝¹ = foldF (prime i) (nodes i) (pw (prime i) (root i) (nodes i)) (redF (prime i) J s run)
  --> h✝ : a✝ = tableAt i 4 a✝¹ e✝;  h : a = tableAt i 3 a✝ e  ⊢ (long)
  open_until stage3
  refine bind_eq (fun e => treeAt J i 2 (tableAt i 2 a e) e) (fun e => ?_) (by rintro _ rfl; subst h; /-> h : a = tableAt i 4 a✝ e✝  ⊢ (have part3 := fun j => (fun e_1 => treeAt J i 2 (tableAt i 2 (tableAt i 3 a e) e_1) e_1) (e + 4 * radix i 0 * radix i 1 * j); (∑ j ∈ range (radix i 2), part3 j % 4294967296) % prime i + 4294967296 * ((∑ j ∈ range (radix i 2), part3 j / 4294967296) % prime i)) = treeAt J i 3 (tableAt i 3 a e) e -/ rfl)
  --> h✝ : a✝ = tableAt i 4 a✝¹ e✝¹;  h : a = tableAt i 3 a✝ e✝  ⊢ (long)
  open_until a3
  refine bind_eq (tableAt i 2 a e) (fun _ => rfl) fun a h => ?_
  --> h✝² : a✝² = foldF (prime i) (nodes i) (pw (prime i) (root i) (nodes i)) (redF (prime i) J s run)
  --> h✝¹ : a✝¹ = tableAt i 4 a✝² e✝¹;  h✝ : a✝ = tableAt i 3 a✝¹ e✝;  h : a = tableAt i 2 a✝ e  ⊢ (long)
  open_until stage4
  refine bind_eq (fun e => treeAt J i 1 (tableAt i 1 a e) e) (fun e => ?_) (by rintro _ rfl; subst h; /-> h : a = tableAt i 3 a✝ e✝  ⊢ (have part4 := fun j => (fun e_1 => treeAt J i 1 (tableAt i 1 (tableAt i 2 a e) e_1) e_1) (e + 4 * radix i 0 * radix i 1 * radix i 2 * j); (∑ j ∈ range (radix i 3), part4 j % 4294967296) % prime i + 4294967296 * ((∑ j ∈ range (radix i 3), part4 j / 4294967296) % prime i)) = treeAt J i 2 (tableAt i 2 a e) e -/ rfl)
  --> h✝¹ : a✝¹ = tableAt i 4 a✝² e✝²;  h✝ : a✝ = tableAt i 3 a✝¹ e✝¹;  h : a = tableAt i 2 a✝ e✝  ⊢ (long)
  open_until a4
  refine bind_eq (tableAt i 1 a e) (fun _ => rfl) fun a h => ?_
  --> h✝³ : a✝³ = foldF (prime i) (nodes i) (pw (prime i) (root i) (nodes i)) (redF (prime i) J s run)
  --> h✝² : a✝² = tableAt i 4 a✝³ e✝²;  h✝¹ : a✝¹ = tableAt i 3 a✝² e✝¹;  h✝ : a✝ = tableAt i 2 a✝¹ e✝
  --> h : a = tableAt i 1 a✝ e  ⊢ (long)
  open_until stage5
  refine bind_eq (fun e => treeAt J i 0 (tableAt i 0 a e) e) (fun e => ?_) (by rintro _ rfl; subst h; /-> h : a = tableAt i 2 a✝ e✝  ⊢ (have part5 := fun j => (fun e_1 => treeAt J i 0 (tableAt i 0 (tableAt i 1 a e) e_1) e_1) (e + 4 * radix i 0 * radix i 1 * radix i 2 * radix i 3 * j); (∑ j ∈ range (radix i 4), part5 j % 4294967296) % prime i + 4294967296 * ((∑ j ∈ range (radix i 4), part5 j / 4294967296) % prime i)) = treeAt J i 1 (tableAt i 1 a e) e -/ rfl)
  --> h✝² : a✝² = tableAt i 4 a✝³ e✝³;  h✝¹ : a✝¹ = tableAt i 3 a✝² e✝²;  h✝ : a✝ = tableAt i 2 a✝¹ e✝¹
  --> h : a = tableAt i 1 a✝ e✝  ⊢ (long)
  open_until a5
  refine bind_eq (tableAt i 0 a e) (fun _ => rfl) fun a h => ?_
  --> h✝⁴ : a✝⁴ = foldF (prime i) (nodes i) (pw (prime i) (root i) (nodes i)) (redF (prime i) J s run)
  --> h✝³ : a✝³ = tableAt i 4 a✝⁴ e✝³;  h✝² : a✝² = tableAt i 3 a✝³ e✝²;  h✝¹ : a✝¹ = tableAt i 2 a✝² e✝¹
  --> h✝ : a✝ = tableAt i 1 a✝¹ e✝;  h : a = tableAt i 0 a✝ e  ⊢ (long)
  subst h; /-> h : a = tableAt i 1 a✝ e✝  ⊢ (long) -/ rfl

end Link

/-! ## Putting the pieces together -/
noncomputable section Kerr
open Polynomial Finset Numerics
set_option exponentiation.threshold 2000

lemma prime_of_trial {q : ℕ} (a : 40000 ≤ q) (b : q < 1600000000) (h : ∀ k < 40000, k < 2 ∨ q % k ≠ 0) : q.Prime :=
  Nat.prime_def_le_sqrt.2 ⟨by omega, fun m m2 ms d => (h m (by nlinarith [Nat.le_sqrt.1 ms])).elim (by omega) fun n => n (Nat.mod_eq_zero_of_dvd d)⟩

lemma crt_eq {n : ℕ} {q : ℕ → ℕ} (inc : ∀ i < n, i = 0 ∨ q (i - 1) < q i) (pr : ∀ i < n, (q i).Prime) {T : ℤ} {S : ℕ}
    (h : ∀ i < n, (T : ZMod (q i)) = S) (b : |(T : ℝ)| + S < ∏ i ∈ range n, (q i : ℝ)) : T = S := by
  have mono (j) : j < n → ∀ i < j, q i < q j := by
    induction j with
    --> ⊢ 0 < n → ∀ i < 0, q i < q 0
    | zero => simp
    | succ j ih =>
      --> ih : j < n → ∀ i < j, q i < q j  ⊢ j + 1 < n → ∀ i < j + 1, q i < q (j + 1)
      intro hj i hi
      --> hj : j + 1 < n;  i : ℕ;  hi : i < j + 1
      have : q j < q (j + 1) := by simpa using inc _ hj
      rcases Nat.lt_succ_iff_lt_or_eq.1 hi with l | rfl
      --> l : i < j
      exacts [(ih (by omega) i l).trans this, this]
  have d : ∏ i ∈ range n, (q i : ℤ) ∣ T - S := prod_dvd_of_coprime (fun i hi j hj ne => by
    --> i : ℕ;  hi : i ∈ ↑(range n);  j : ℕ;  hj : j ∈ ↑(range n);  ne : i ≠ j
    --> ⊢ Function.onFun IsCoprime (fun i => ↑(q i)) i j
    simp only [coe_range, Set.mem_Iio] at hi hj
    --> hi : i < n;  hj : j < n
    refine Nat.isCoprime_iff_coprime.2 ((Nat.coprime_primes (pr i hi) (pr j hj)).2 ?_)
    --> ⊢ q i ≠ q j
    have := mono i hi j; have := mono j hj i; omega) fun i hi => (ZMod.intCast_zmod_eq_zero_iff_dvd _ _).1 (by simp [h i (mem_range.1 hi)])
  have b' : |T| + S < ∏ i ∈ range n, (q i : ℤ) := by exact_mod_cast b
  exact sub_eq_zero.1 (Int.eq_zero_of_abs_lt_dvd d ((abs_sub _ _).trans_lt (by simpa using b')))

lemma piece_seg (F : Facts) {J : ℕ} (hJ : J < 4) : ∃ Q Q', Seg delta (yleft J) (yright J) (big (11 + J) / Lam ^ 2) (delta ^ 2 / 4) Q Q' ∧
    Q (yleft J) = 64 * (UU ^ 3 * mm J 0) * big (1 + J) / Lam ∧ Q (yright J) = 64 * (VV ^ 3 * mm J 5) * big (2 + J) / Lam ∧
    yleft J * Q' (yleft J) = -16 * (UU ^ 4 * (aa J - 2 * tt) * mm J 2 / kappa J) * big (6 + J) / Lam ∧
    yright J * Q' (yright J) = -16 * (VV ^ 4 * (aa J + 2 * tt) * mm J 4 / kappa J) * big (7 + J) / Lam ∧
    ∀ y ∈ Set.Icc (yleft J) (yright J), (J = 0 → 1 / 1024 ≤ Q y) ∧ |Q y| ≤ if J = 0 then 10 else 0.9 := by
  obtain ⟨-, ⟨t0, tb, r1, n0, L0, -⟩, dv, prs, join, -, small, pos, enough, res, act, -, -, pc, -⟩ := F
  --> t0 : 0 < tt;  tb : 2 * tt < bb;  r1 : 1 ≤ rho;  n0 : 0 < terms;  L0 : 0 < bigr 0
  --> dv : ∀ k < weights, k % 2 = 0 ∨ bigm k 0 = 0
  --> join : ∀ J < 4, 0 < cn J ∧ 0 < cd J ∧ UU * ↑(mm J 1) = (3 * UU + 12 * ↑tt) * ↑(mm J 0) ∧ VV * ↑(mm J 3) = 12 * ↑tt * ↑(mm J 5)
  --> small : ∀ J < 4, ∀ i < 4, (64 * |bern J i / ↑(if i % 3 = 0 then 1 else 3)| + 16 * norm1 J * Lam) * UU ^ 3 ≤ (if J = 0 then 10 else 0.9) * Lam
  --> pos : Lam / 1024 / VV ^ 3 + 16 * (norm1 0 * Lam) ≤ min (min (64 * bern 0 0) (64 * bern 0 3)) (min (min (16 * (bern 0 0 + bern 0 1)) (16 * (bern 0 2 + bern 0 3))) (32 / 3 * (bern 0 1 + bern 0 2)))
  --> enough : ∀ J < 4, 4 * bigr 0 * smax J + (bigr 0 * ↑(kappa J) * (↑(cd J) * Lam ^ 2) * bigr (11 + J) + bigr (15 + J)) < modulus ∧ rmax J ^ 2 + bigr (19 + J) < modulus
  --> res : ∀ J < 4, 2 * (3 * ↑terms + 21) * √(bigr (19 + J)) * UU ^ 3 ≤ delta * ↑(cn J) * ↑(kappa J) ^ 2 * Lam ^ 3
  --> act : ∀ J < 4, bigr (15 + J) + 4 * bigr 0 * rho / rho ^ weights * smax J ≤ delta ^ 2 / 4 * (bigr 0 * ↑(kappa J) * ↑(cd J) * Lam ^ 4)
  --> pc : ∀ J < 4, piece J = 0
  obtain ⟨dig, ck⟩ := piece_eq J (fun x => x = 0 → ∃ dig, checkF J dig = 0) (fun dig h => ⟨dig, h⟩) (pc J hJ)
  --> dig : ℕ → ℕ;  ck : checkF J dig = 0
  clear pc
  unfold checkF at ck
  --> ck : (if ∑ k ∈ range terms, sizeF J dig k * (2 * rho ^ k) ≤ 2 ^ normbits J ∧ (∑ k ∈ range terms, sizeF J dig k * if k = 0 then 1 else 2) ≤ norm1 J * 2 ^ scale then ∑ i ∈ range ((primes + 1) / 2), pairF J dig i else 1) = 0
  split_ifs at ck with nrm
  --> nrm : ∑ k ∈ range terms, sizeF J dig k * (2 * rho ^ k) ≤ 2 ^ normbits J ∧ (∑ k ∈ range terms, sizeF J dig k * if k = 0 then 1 else 2) ≤ norm1 J * 2 ^ scale
  --> ck : ∑ i ∈ range ((primes + 1) / 2), pairF J dig i = 0
  simp only [sizeF_eq] at nrm
  --> nrm : ∑ x ∈ range terms, |↑((thePiece J dig).c x)| * (2 * rho ^ x) ≤ 2 ^ normbits J ∧ (∑ x ∈ range terms, |↑((thePiece J dig).c x)| * if x = 0 then 1 else 2) ≤ norm1 J * 2 ^ scale
  have := Fact.mk r1
  --> this : Fact (1 ≤ rho)
  replace dv (k) (hk : k < weights) (o : k % 2 = 1) : k ∣ big 0 := by
    rw [← ZMod.natCast_eq_zero_iff, ← bigm_eq, (dv k hk).resolve_left (by omega), Nat.cast_zero]
  obtain ⟨cn0, cd0, j1, j2⟩ := join J hJ
  --> cn0 : 0 < cn J;  cd0 : 0 < cd J;  j1 : UU * ↑(mm J 1) = (3 * UU + 12 * ↑tt) * ↑(mm J 0)
  --> j2 : VV * ↑(mm J 3) = 12 * ↑tt * ↑(mm J 5)
  replace enough := enough J hJ; replace res := res J hJ; replace act := act J hJ; replace small := small J hJ
  --> enough : 4 * bigr 0 * smax J + (bigr 0 * ↑(kappa J) * (↑(cd J) * Lam ^ 2) * bigr (11 + J) + bigr (15 + J)) < modulus ∧ rmax J ^ 2 + bigr (19 + J) < modulus
  --> res : 2 * (3 * ↑terms + 21) * √(bigr (19 + J)) * UU ^ 3 ≤ delta * ↑(cn J) * ↑(kappa J) ^ 2 * Lam ^ 3
  --> act : bigr (15 + J) + 4 * bigr 0 * rho / rho ^ weights * smax J ≤ delta ^ 2 / 4 * (bigr 0 * ↑(kappa J) * ↑(cd J) * Lam ^ 4)
  --> small : ∀ i < 4, (64 * |bern J i / ↑(if i % 3 = 0 then 1 else 3)| + 16 * norm1 J * Lam) * UU ^ 3 ≤ (if J = 0 then 10 else 0.9) * Lam
  simp only [bigr_eq, modulus] at enough res act L0
  --> enough : 4 * ↑(big 0) * smax J + (↑(big 0) * ↑(kappa J) * (↑(cd J) * Lam ^ 2) * ↑(big (11 + J)) + ↑(big (15 + J))) < ∏ i ∈ range primes, ↑(prime i) ∧ rmax J ^ 2 + ↑(big (19 + J)) < ∏ i ∈ range primes, ↑(prime i)
  --> res : 2 * (3 * ↑terms + 21) * √↑(big (19 + J)) * UU ^ 3 ≤ delta * ↑(cn J) * ↑(kappa J) ^ 2 * Lam ^ 3
  --> act : ↑(big (15 + J)) + 4 * ↑(big 0) * rho / rho ^ weights * smax J ≤ delta ^ 2 / 4 * (↑(big 0) * ↑(kappa J) * ↑(cd J) * Lam ^ 4)
  --> L0 : 0 < ↑(big 0)
  have Λ0 : 0 < Lam := by unfold Lam; /-> ⊢ 0 < 2 ^ scale -/ positivity
  have b0 : 0 < bb := by omega
  have κ0 : 0 < kappa J := by unfold kappa; /-> ⊢ 0 < if J = 0 then tt * (2 * tt + bb) else 4 * tt * bb -/ positivity
  have V1 : 1 ≤ VV := by have : (2 * tt + 1 : ℝ) ≤ bb := by exact_mod_cast tb
                         unfold VV; /-> ⊢ 1 ≤ ↑bb - 2 * ↑tt -/ linarith
  have U0 : 0 ≤ UU := by unfold UU; /-> ⊢ 0 ≤ ↑bb + 2 * ↑tt -/ positivity
  set p := thePiece J dig with hp
  have g : bern J 0 = p.g0 ∧ bern J 1 = p.g1 ∧ bern J 2 = p.g2 ∧ bern J 3 = p.g3 := by simp [bern, hp, thePiece, bigr_eq]
  have c : p.n = terms ∧ (p.a : ℝ) = aa J ∧ (p.b : ℝ) = bb ∧ (p.t : ℝ) = tt ∧ (p.A : ℝ) = cd J * Lam ^ 2 ∧ (p.B : ℝ) = cn J * (kappa J : ℝ) ^ 2 ∧
      (p.C : ℝ) = cn J * (kappa J : ℝ) ^ 2 * Lam ^ 2 ∧ (p.first ↔ J = 0) := by simp [hp, thePiece, Lam]
  have bP := p.bdP n0 nrm.1 rfl
  --> bP : Bd rho p.P0 (p.n + 4) (1000 * rho ^ 4 * (↑p.n ^ 2 * 2 ^ normbits J + (|↑p.g0| + |↑p.g1| + |↑p.g2| + |↑p.g3|))) ∧ Bd rho p.P1 (p.n + 4) (1000 * rho ^ 4 * (↑p.n ^ 2 * 2 ^ normbits J + (|↑p.g0| + |↑p.g1| + |↑p.g2| + |↑p.g3|))) ∧ Bd rho p.P2 (p.n + 4) (1000 * rho ^ 4 * (↑p.n ^ 2 * 2 ^ normbits J + (|↑p.g0| + |↑p.g1| + |↑p.g2| + |↑p.g3|)))
  rw [show 1000 * rho ^ 4 * _ = pmax J by simp only [pmax, sum_range_succ, sum_range_zero, zero_add, g]; rfl] at bP
  --> bP : Bd rho p.P0 (p.n + 4) (pmax J) ∧ Bd rho p.P1 (p.n + 4) (pmax J) ∧ Bd rho p.P2 (p.n + 4) (pmax J)
  obtain ⟨bR, bS⟩ := p.bdRS (U := umax) bP (by simp only [c, Nat.abs_cast, Nat.cast_le, aa]; split_ifs <;> omega) (by simp only [c, Nat.abs_cast, umax])
  --> bR : Bd rho p.R (3 * p.n + 20) (|↑p.A| * 21 * umax ^ 5 * pmax J + umax * pmax J * (|↑p.C| + |↑p.B| * (umax ^ 3 * pmax J) ^ 2))
  --> bS : Bd rho p.S (4 * p.n + 26) (|↑p.A| * 32 * umax ^ 8 * pmax J ^ 2 + umax ^ 4 * pmax J ^ 2 * (2 * |↑p.C| + |↑p.B| * (umax ^ 3 * pmax J) ^ 2))
  simp only [c, abs_mul, abs_sq, Nat.abs_cast] at bR bS
  --> bR : Bd rho p.R (3 * terms + 20) (↑(cd J) * Lam ^ 2 * 21 * umax ^ 5 * pmax J + umax * pmax J * (↑(cn J) * ↑(kappa J) ^ 2 * Lam ^ 2 + ↑(cn J) * ↑(kappa J) ^ 2 * (umax ^ 3 * pmax J) ^ 2))
  --> bS : Bd rho p.S (4 * terms + 26) (↑(cd J) * Lam ^ 2 * 32 * umax ^ 8 * pmax J ^ 2 + umax ^ 4 * pmax J ^ 2 * (2 * (↑(cn J) * ↑(kappa J) ^ 2 * Lam ^ 2) + ↑(cn J) * ↑(kappa J) ^ 2 * (umax ^ 3 * pmax J) ^ 2))
  obtain ⟨T2, m2, sup, q2⟩ := (bR.mono le_rfl (M' := rmax J) (le_of_eq (by rw [rmax]; ring))).square
  --> T2 : ℤ;  m2 : |↑T2| ≤ rmax J ^ 2
  --> sup : ∀ x ∈ Set.Icc (-2) 2, |(aeval x) p.R| ≤ 2 * (↑(3 * terms + 20) + 1) * √↑T2
  --> q2 : ∀ (R : Type) [inst : CommRing R] (E : ℤ[X] →+ R) (N : ℕ), Rule E N → 3 * terms + 20 < N → E (p.R * p.R) = ↑T2 * ↑N
  obtain ⟨T1, m1, int, q1⟩ := (bS.mono le_rfl (M' := smax J) (le_of_eq (by rw [smax]; ring))).integral dv
  --> T1 : ℤ;  m1 : |↑T1| ≤ 4 * ↑(big 0) * smax J
  --> int : |↑T1 - ↑(big 0) / 2 * ∫ (x : ℝ) in -2..2, (aeval x) p.S| ≤ 4 * ↑(big 0) * rho / rho ^ weights * smax J
  --> q1 : ∀ (R : Type) [inst : CommRing R] (E : ℤ[X] →+ R) (N : ℕ), Rule E N → 4 * terms + 26 + weights < 2 * N → E (p.S * Wt (big 0) weights) = ↑T1 * ↑N
  have pr (i) (hi : i < primes) : (prime i).Prime := by obtain ⟨-, a, b, c, -⟩ := prs i hi; /-> a : 40000 ≤ prime i;  b : prime i < 1600000000;  c : ∀ k < 40000, k < 2 ∨ prime i % k ≠ 0 -/ exact prime_of_trial a b c
  have cong (i) (hi : i < primes) : (T1 : ZMod (prime i)) = (big 0 * kappa J * (cd J * (2 ^ scale) ^ 2) * big (11 + J) + big (15 + J) : ℕ) ∧
      (T2 : ZMod (prime i)) = big (19 + J) := by
    have := Fact.mk (pr i hi)
    --> this : Fact (Nat.Prime (prime i))
    obtain ⟨-, lo, hi', -, d2, d1, nw, Nq, rad, w2, prim⟩ := prs i hi
    --> lo : 40000 ≤ prime i;  hi' : prime i < 1600000000;  d2 : 3 * terms + 20 < nodes i
    --> d1 : 4 * terms + 26 + weights < 2 * nodes i;  nw : weights ≤ nodes i;  Nq : nodes i < prime i
    --> rad : ∀ l < 5, 0 < radix i l ∧ radix i l ≤ 11;  w2 : pw (prime i) (root i) (2 * nodes i) + 1 = prime i
    --> prim : ∀ k < nodes i / 2 + 1, k = 0 ∨ nodes i % k ≠ 0 ∨ pw (prime i) (root i) (4 * k) % prime i ≠ 1
    have hw : (root i : ZMod (prime i)) ^ (2 * nodes i) = -1 :=
      eq_neg_of_add_eq_zero_left (by simpa [pw_eq] using congrArg (Nat.cast (R := ZMod (prime i))) w2)
    have w4 : ((root i : ZMod (prime i)) ^ 4) ^ nodes i = 1 := by linear_combination ((root i : ZMod (prime i)) ^ (2 * nodes i) - 1) * hw
    have rule := nodeSum_rule (by omega) hw (IsPrimitiveRoot.iff_orderOf.2 (by
      --> ⊢ orderOf (↑(root i) ^ 4) = nodes i
      have d := orderOf_dvd_of_pow_eq_one w4
      --> d : orderOf (↑(root i) ^ 4) ∣ nodes i
      have e := pow_orderOf_eq_one ((root i : ZMod (prime i)) ^ 4)
      --> e : (↑(root i) ^ 4) ^ orderOf (↑(root i) ^ 4) = 1
      generalize orderOf ((root i : ZMod (prime i)) ^ 4) = k at d e
      --> k : ℕ;  d : k ∣ nodes i;  e : (↑(root i) ^ 4) ^ k = 1  ⊢ k = nodes i
      refine (Nat.eq_of_dvd_of_lt_two_mul (by omega) d (not_le.1 fun l => ?_)).symm
      --> l : 2 * k ≤ nodes i  ⊢ False
      rcases prim k (by omega) with rfl | h | h
      --> d : 0 ∣ nodes i;  e : (↑(root i) ^ 4) ^ 0 = 1;  l : 2 * 0 ≤ nodes i
      · omega
      --> h : nodes i % k ≠ 0
      · exact h (Nat.mod_eq_zero_of_dvd d)
      --> h : pw (prime i) (root i) (4 * k) % prime i ≠ 1
      · exact h (by rw [← ZMod.val_natCast, pw_eq, pow_mul, e, ZMod.val_one])))
    --> rule : Rule (nodeSum (↑(root i)) (nodes i)) (nodes i)
    obtain ⟨-, u0, u1, -⟩ := prs (2 * (i / 2) + 0) (by omega)
    --> u0 : 40000 ≤ prime (2 * (i / 2) + 0);  u1 : prime (2 * (i / 2) + 0) < 1600000000
    have t := totalF_eq J dig i (redF_eq (u := prime (2 * (i / 2) + 0)) (v := prime (2 * (i / 2) + 1)) (s := i % 2) (by omega) (by omega)
      (by split_ifs <;> congr 1 <;> omega) J dig) (by omega) rad hw (by omega) nw Nq dv
    --> t : ∀ (b : Bool), ↑(hf b (totalF J (redF (prime i) J (i % 2) (runF (prime (2 * (i / 2) + 0)) (prime (2 * (i / 2) + 1)) dig 8)) i)) = (nodeSum (↑(root i)) (nodes i)) (if b = true then (thePiece J dig).R * (thePiece J dig).R else (thePiece J dig).S * Wt (big 0) weights)
    have ch : sideF J dig (i / 2) (i % 2) = 0 := by
      have := Nat.add_eq_zero_iff.1 (sum_eq_zero_iff.1 ck (i / 2) (mem_range.2 (by omega)))
      --> this : sideF J dig (i / 2) 0 = 0 ∧ sideF J dig (i / 2) 1 = 0
      rcases Nat.mod_two_eq_zero_or_one i with h | h <;> simp only [h, this]
    rw [sideF, Nat.div_add_mod] at ch
    --> ch : channelF J (redF (prime i) J (i % 2) (runF (prime (2 * (i / 2) + 0)) (prime (2 * (i / 2) + 1)) dig 8)) i = 0
    simp only [channelF] at ch
    --> ch : (if totalF J … i % 4294967296 = (bigm (prime i) 0 * kappa J % prime i * (cd J % prime i * pw (prime i) 2 (2 * scale) % prime i) % prime i * bigm (prime i) (11 + J) + bigm (prime i) (15 + J)) % prime i * nodes i % prime i ∧ totalF J (redF (prime i) J (i % 2) (runF (prime (2 * (i / 2) + 0)) (prime (2 * (i / 2) + 1)) dig 8)) i / 4294967296 = bigm (prime i) (19 + J) * nodes i % prime i then 0 else 1) = 0
    split_ifs at ch with e
    --> ch : 0 = 0
    have N0 : (nodes i : ZMod (prime i)) ≠ 0 := by rw [Ne, ZMod.natCast_eq_zero_iff]; /-> ⊢ ¬prime i ∣ nodes i -/ exact Nat.not_dvd_of_pos_of_lt (by omega) Nq
    have t1 := (t false).trans (q1 _ _ _ rule d1)
    --> t1 : ↑(hf false (totalF J (redF (prime i) J (i % 2) (runF (prime (2 * (i / 2) + 0)) (prime (2 * (i / 2) + 1)) dig 8)) i)) = ↑T1 * ↑(nodes i)
    have t2 := (t true).trans (q2 _ _ _ rule d2)
    --> t2 : ↑(hf true (totalF J (redF (prime i) J (i % 2) (runF (prime (2 * (i / 2) + 0)) (prime (2 * (i / 2) + 1)) dig 8)) i)) = ↑T2 * ↑(nodes i)
    simp only [hf, if_true, Bool.false_eq_true, if_false, e, ZMod.natCast_mod, Nat.cast_mul, Nat.cast_add, bigm_eq, pw_eq] at t1 t2
    --> t1 : (↑(big 0) * ↑(kappa J) * (↑(cd J) * ↑2 ^ (2 * scale)) * ↑(big (11 + J)) + ↑(big (15 + J))) * ↑(nodes i) = ↑T1 * ↑(nodes i)
    --> t2 : ↑(big (19 + J)) * ↑(nodes i) = ↑T2 * ↑(nodes i)
    exact ⟨(mul_right_cancel₀ N0 t1.symm).trans (by push_cast; ring), mul_right_cancel₀ N0 t2.symm⟩
  obtain rfl := crt_eq (fun i hi => (prs i hi).1) pr (fun i hi => (cong i hi).1) (by push_cast; rw [← Lam]; /-> ⊢ |↑T1| + (↑(big 0) * ↑(kappa J) * (↑(cd J) * Lam ^ 2) * ↑(big (11 + J)) + ↑(big (15 + J))) < ∏ i ∈ range primes, ↑(prime i) -/ linarith only [m1, enough.1])
  --> m1 : |↑↑(big 0 * kappa J * (cd J * (2 ^ scale) ^ 2) * big (11 + J) + big (15 + J))| ≤ 4 * ↑(big 0) * smax J
  --> int : |↑↑(big 0 * kappa J * (cd J * (2 ^ scale) ^ 2) * big (11 + J) + big (15 + J)) - …| ≤ …
  --> q1 : ∀ (R : Type) [inst : CommRing R] (E : ℤ[X] →+ R) (N : ℕ), Rule E N → 4 * terms + 26 + weights < 2 * N → E (p.S * Wt (big 0) weights) = ↑↑(big 0 * kappa J * (cd J * (2 ^ scale) ^ 2) * big (11 + J) + big (15 + J)) * ↑N
  --> cong : ∀ i < primes, ↑… = ↑(big 0 * kappa J * (cd J * (2 ^ scale) ^ 2) * big (11 + J) + big (15 + J)) ∧ ↑T2 = ↑(big (19 + J))
  obtain rfl := crt_eq (fun i hi => (prs i hi).1) pr (fun i hi => (cong i hi).2) (by linarith only [m2, enough.2])
  --> m2 : |↑↑(big (19 + J))| ≤ rmax J ^ 2
  --> sup : ∀ x ∈ Set.Icc (-2) 2, |(aeval x) p.R| ≤ 2 * (↑(3 * terms + 20) + 1) * √↑↑(big (19 + J))
  --> q2 : ∀ (R : Type) [inst : CommRing R] (E : ℤ[X] →+ R) (N : ℕ), Rule E N → 3 * terms + 20 < N → E (p.R * p.R) = ↑↑(big (19 + J)) * ↑N
  --> cong : ∀ i < primes, … ∧ ↑↑(big (19 + J)) = ↑(big (19 + J))
  clear prs cong q1 q2 ck
  push_cast at int sup; rw [← Lam] at int nrm
  --> nrm : … ∧ … ≤ norm1 J * Lam
  --> int : |↑(big 0) * ↑(kappa J) * (↑(cd J) * Lam ^ 2) * ↑(big (11 + J)) + ↑(big (15 + J)) - …| ≤ …
  --> sup : ∀ x ∈ Set.Icc (-2) 2, |(aeval x) p.R| ≤ 2 * (3 * ↑terms + 20 + 1) * √↑(big (19 + J))
  obtain ⟨Q, Q', s, v1, v2, v3, v4, onto⟩ := p.seg (cn := cn J) (cd := cd J) (κ := kappa J) (Λ := Lam) (δ := delta) (S := big (11 + J) / Lam ^ 2)
    (ε := delta ^ 2 / 4) (U := UU) (V := VV) (l := yleft J) (r := yright J) (by simp only [c]; positivity) (by simp only [c, VV]) (by simp only [c, UU]) V1
    (by positivity) (by positivity) Λ0 (by unfold delta; positivity) (by simp only [c, aa]; push_cast; rfl) (by simp only [c, kappa]; push_cast; /-> ⊢ (if J = 0 then ↑tt * (2 * ↑tt + ↑bb) else 4 * ↑tt * ↑bb) = if J = 0 then ↑tt * (2 * ↑tt + ↑bb) else 4 * ↑tt * ↑bb -/ rfl)
    (by simp only [c]) (by simp only [c]) (by simp only [c])
    (fun x hx => (mul_le_mul_of_nonneg_right (sup x hx) (pow_nonneg U0 3)).trans (by linarith only [res]))
    (by
      --> ⊢ |(∫ (x : ℝ) in -2..2, (aeval x) p.S) / (2 * ↑(kappa J) * ↑(cd J) * Lam ^ 4) - ↑(big (11 + J)) / Lam ^ 2| ≤ delta ^ 2 / 4
      replace int := abs_le.1 int
      --> int : -(4 * ↑(big 0) * rho / rho ^ weights * smax J) ≤ … ∧ ↑(big 0) * ↑(kappa J) * (↑(cd J) * Lam ^ 2) * ↑(big (11 + J)) + ↑(big (15 + J)) - ↑(big 0) / 2 * ∫ (x : ℝ) in -2..2, (aeval x) p.S ≤ …
      generalize ∫ x in (-2 : ℝ)..2, aeval x p.S = I at int
      --> I : ℝ;  int : … ≤ … - ↑(big 0) / 2 * I ∧ … - ↑(big 0) / 2 * I ≤ …
      --> ⊢ |I / (2 * ↑(kappa J) * ↑(cd J) * Lam ^ 4) - ↑(big (11 + J)) / Lam ^ 2| ≤ delta ^ 2 / 4
      have r0 := (big (15 + J)).cast_nonneg (α := ℝ)
      --> r0 : 0 ≤ ↑(big (15 + J))
      have D0 : (0 : ℝ) < big 0 * kappa J * cd J * Lam ^ 4 := by positivity
      rw [show I / (2 * kappa J * cd J * Lam ^ 4) - big (11 + J) / Lam ^ 2 =
        (big 0 / 2 * I - big 0 * kappa J * (cd J * Lam ^ 2) * big (11 + J)) / (big 0 * kappa J * cd J * Lam ^ 4) by field_simp,
        abs_div, abs_of_pos D0, div_le_iff₀ D0, abs_le]
      --> ⊢ -(delta ^ 2 / 4 * (↑(big 0) * ↑(kappa J) * ↑(cd J) * Lam ^ 4)) ≤ ↑(big 0) / 2 * I - ↑(big 0) * ↑(kappa J) * (↑(cd J) * Lam ^ 2) * ↑(big (11 + J)) ∧ ↑(big 0) / 2 * I - ↑(big 0) * ↑(kappa J) * (↑(cd J) * Lam ^ 2) * ↑(big (11 + J)) ≤ delta ^ 2 / 4 * (↑(big 0) * ↑(kappa J) * ↑(cd J) * Lam ^ 4)
      constructor <;> linarith only [int, r0, act])
    (by simp only [c, yleft]) (by simp only [c, yright])
  --> Q Q' : ℝ → ℝ;  s : Seg delta (yleft J) (yright J) (↑(big (11 + J)) / Lam ^ 2) (delta ^ 2 / 4) Q Q'
  --> v1 : Q (yleft J) = 64 * UU ^ 3 * ↑p.g0 / Lam;  v2 : Q (yright J) = 64 * VV ^ 3 * ↑p.g3 / Lam
  --> v3 : yleft J * Q' (yleft J) = 16 * UU ^ 3 * (↑p.a - 2 * ↑p.t) * (UU * ↑p.g1 - (3 * UU + 12 * ↑p.t) * ↑p.g0) / (↑(kappa J) * Lam)
  --> v4 : yright J * Q' (yright J) = 16 * VV ^ 3 * (↑p.a + 2 * ↑p.t) * ((3 * VV - 12 * ↑p.t) * ↑p.g3 - VV * ↑p.g2) / (↑(kappa J) * Lam)
  --> onto : ∀ y ∈ Set.Icc (yleft J) (yright J), ∃ x ∈ Set.Icc (-2) 2, ∃ u ∈ Set.Icc VV UU, Q y = (aeval x) p.P0 * u ^ 3 / Lam
  simp only [c, ← g.1, ← g.2.1, ← g.2.2.1, ← g.2.2.2] at v1 v2 v3 v4
  --> v1 : Q (yleft J) = 64 * UU ^ 3 * bern J 0 / Lam;  v2 : Q (yright J) = 64 * VV ^ 3 * bern J 3 / Lam
  --> v3 : yleft J * Q' (yleft J) = 16 * UU ^ 3 * (↑(aa J) - 2 * ↑tt) * (UU * bern J 1 - (3 * UU + 12 * ↑tt) * bern J 0) / (↑(kappa J) * Lam)
  --> v4 : yright J * Q' (yright J) = 16 * VV ^ 3 * (↑(aa J) + 2 * ↑tt) * ((3 * VV - 12 * ↑tt) * bern J 3 - VV * bern J 2) / (↑(kappa J) * Lam)
  refine ⟨Q, Q', s, v1.trans ?_, v2.trans ?_, v3.trans ?_, v4.trans ?_, fun y hy => ?_⟩
  --> ⊢ 64 * UU ^ 3 * bern J 0 / Lam = 64 * (UU ^ 3 * ↑(mm J 0)) * ↑(big (1 + J)) / Lam
  · simp [bern, bigr_eq]; /-> ⊢ 64 * UU ^ 3 * (↑(mm J 0) * ↑(big (1 + J))) / Lam = 64 * (UU ^ 3 * ↑(mm J 0)) * ↑(big (1 + J)) / Lam -/ ring
  --> ⊢ 64 * VV ^ 3 * bern J 3 / Lam = 64 * (VV ^ 3 * ↑(mm J 5)) * ↑(big (2 + J)) / Lam
  · simp [bern, bigr_eq]; /-> ⊢ 64 * VV ^ 3 * (↑(mm J 5) * ↑(big (2 + J))) / Lam = 64 * (VV ^ 3 * ↑(mm J 5)) * ↑(big (2 + J)) / Lam -/ ring
  --> ⊢ 16 * UU ^ 3 * (↑(aa J) - 2 * ↑tt) * (UU * bern J 1 - (3 * UU + 12 * ↑tt) * bern J 0) / (↑(kappa J) * Lam) = …
  · simp [bern, bigr_eq]; /-> ⊢ 16 * UU ^ 3 * (↑(aa J) - 2 * ↑tt) * (UU * (↑(mm J 1) * ↑(big (1 + J)) - ↑(mm J 2) * ↑(big (6 + J))) - (3 * UU + 12 * ↑tt) * (↑(mm J 0) * ↑(big (1 + J)))) / (↑(kappa J) * Lam) = -(16 * … * ↑(big (6 + J))) / Lam -/ linear_combination 16 * UU ^ 3 * (aa J - 2 * tt) * big (1 + J) / (kappa J * Lam) * j1
  --> ⊢ 16 * VV ^ 3 * (↑(aa J) + 2 * ↑tt) * ((3 * VV - 12 * ↑tt) * bern J 3 - VV * bern J 2) / (↑(kappa J) * Lam) = …
  · simp [bern, bigr_eq]; /-> ⊢ 16 * VV ^ 3 * (↑(aa J) + 2 * ↑tt) * ((3 * VV - 12 * ↑tt) * (↑(mm J 5) * ↑(big (2 + J))) - VV * ((3 * ↑(mm J 5) - ↑(mm J 3)) * ↑(big (2 + J)) + ↑(mm J 4) * ↑(big (7 + J)))) / (↑(kappa J) * Lam) = -(16 * … * ↑(big (7 + J))) / Lam -/ linear_combination 16 * VV ^ 3 * (aa J + 2 * tt) * big (2 + J) / (kappa J * Lam) * j2
  --> y : ℝ;  hy : y ∈ Set.Icc (yleft J) (yright J)
  obtain ⟨x, hx, u, ⟨u1, u2⟩, e⟩ := onto y hy
  --> x : ℝ;  hx : x ∈ Set.Icc (-2) 2;  u : ℝ;  e : Q y = (aeval x) p.P0 * u ^ 3 / Lam;  u1 : VV ≤ u
  --> u2 : u ≤ UU
  have V0 : 0 < VV := by linarith
  have u0 : 0 < u := by linarith
  have U0 : 0 < UU := by linarith
  have mem (x) (hx : x ∈ [(p.g0 : ℝ), p.g1 / 3, p.g2 / 3, p.g3]) : ∃ i < 4, bern J i / (if i % 3 = 0 then 1 else 3 : ℕ) = x := by
    simp only [List.mem_cons, List.not_mem_nil, or_false] at hx
    --> hx : x = ↑p.g0 ∨ x = ↑p.g1 / 3 ∨ x = ↑p.g2 / 3 ∨ x = ↑p.g3
    rcases hx with rfl | rfl | rfl | rfl
    --> hx : x ∈ Set.Icc (-2) 2;  e : Q y = (aeval x) p.P0 * u ^ 3 / Lam
    --> ⊢ ∃ i < 4, bern J i / ↑(if i % 3 = 0 then 1 else 3) = ↑p.g0
    exacts [⟨0, by simp [g]⟩, ⟨1, by simp [g]⟩, ⟨2, by simp [g]⟩, ⟨3, by simp [g]⟩]
  generalize (if J = 0 then (10 : ℝ) else 0.9) = C at small
  --> C : ℝ
  --> small : ∀ i < 4, (64 * |bern J i / ↑(if i % 3 = 0 then 1 else 3)| + 16 * norm1 J * Lam) * UU ^ 3 ≤ C * Lam
  --> ⊢ (J = 0 → 1 / 1024 ≤ Q y) ∧ |Q y| ≤ C
  have up (x) (hx) : 64 * |x| + 16 * (norm1 J * Lam) ≤ C * Lam / UU ^ 3 := (mem x hx).elim fun i h => by
    --> hx✝ : x✝ ∈ Set.Icc (-2) 2;  e : Q y = (aeval x✝) p.P0 * u ^ 3 / Lam
    --> hx : x ∈ [↑p.g0, ↑p.g1 / 3, ↑p.g2 / 3, ↑p.g3];  i : ℕ
    --> h : i < 4 ∧ bern J i / ↑(if i % 3 = 0 then 1 else 3) = x
    --> ⊢ 64 * |x| + 16 * (norm1 J * Lam) ≤ C * Lam / UU ^ 3
    rw [le_div_iff₀ (by positivity), ← h.2]; /-> ⊢ (64 * |bern J i / ↑(if i % 3 = 0 then 1 else 3)| + 16 * (norm1 J * Lam)) * UU ^ 3 ≤ C * Lam -/ linarith only [small i h.1]
  rw [e]; constructor
  --> ⊢ J = 0 → 1 / 1024 ≤ (aeval x) p.P0 * u ^ 3 / Lam
  · rintro rfl
    --> hJ : 0 < 4;  cn0 : 0 < cn 0;  cd0 : 0 < cd 0;  j1 : UU * ↑(mm 0 1) = (3 * UU + 12 * ↑tt) * ↑(mm 0 0)
    --> j2 : VV * ↑(mm 0 3) = 12 * ↑tt * ↑(mm 0 5)
    --> enough : 4 * ↑(big 0) * smax 0 + (↑(big 0) * ↑(kappa 0) * (↑(cd 0) * Lam ^ 2) * ↑(big (11 + 0)) + ↑(big (15 + 0))) < ∏ i ∈ range primes, ↑(prime i) ∧ rmax 0 ^ 2 + ↑(big (19 + 0)) < ∏ i ∈ range primes, ↑(prime i)
    --> res : 2 * (3 * ↑terms + 21) * √↑(big (19 + 0)) * UU ^ 3 ≤ delta * ↑(cn 0) * ↑(kappa 0) ^ 2 * Lam ^ 3
    --> act : ↑(big (15 + 0)) + 4 * ↑(big 0) * rho / rho ^ weights * smax 0 ≤ delta ^ 2 / 4 * (↑(big 0) * ↑(kappa 0) * ↑(cd 0) * Lam ^ 4)
    --> κ0 : 0 < kappa 0;  nrm : … ≤ 2 ^ normbits 0 ∧ … ≤ norm1 0 * Lam;  hp : p = thePiece 0 dig
    --> g : bern 0 0 = ↑p.g0 ∧ bern 0 1 = ↑p.g1 ∧ bern 0 2 = ↑p.g2 ∧ bern 0 3 = ↑p.g3
    --> c : p.n = terms ∧ ↑p.a = ↑(aa 0) ∧ ↑p.b = ↑bb ∧ ↑p.t = ↑tt ∧ ↑p.A = ↑(cd 0) * Lam ^ 2 ∧ ↑p.B = ↑(cn 0) * ↑(kappa 0) ^ 2 ∧ ↑p.C = ↑(cn 0) * ↑(kappa 0) ^ 2 * Lam ^ 2 ∧ (p.first = true ↔ 0 = 0)
    --> bP : Bd rho p.P0 (p.n + 4) (pmax 0) ∧ Bd rho p.P1 (p.n + 4) (pmax 0) ∧ Bd rho p.P2 (p.n + 4) (pmax 0)
    --> bR : Bd rho p.R (3 * terms + 20) (↑(cd 0) * Lam ^ 2 * 21 * umax ^ 5 * pmax 0 + umax * pmax 0 * (↑(cn 0) * ↑(kappa 0) ^ 2 * Lam ^ 2 + ↑(cn 0) * ↑(kappa 0) ^ 2 * (umax ^ 3 * pmax 0) ^ 2))
    --> bS : Bd rho p.S (4 * terms + 26) (↑(cd 0) * Lam ^ 2 * 32 * umax ^ 8 * pmax 0 ^ 2 + umax ^ 4 * pmax 0 ^ 2 * (2 * (↑(cn 0) * ↑(kappa 0) ^ 2 * Lam ^ 2) + ↑(cn 0) * ↑(kappa 0) ^ 2 * (umax ^ 3 * pmax 0) ^ 2))
    --> m1 : |↑↑(big 0 * kappa 0 * (cd 0 * (2 ^ scale) ^ 2) * big (11 + 0) + big (15 + 0))| ≤ 4 * ↑(big 0) * smax 0
    --> m2 : |↑↑(big (19 + 0))| ≤ rmax 0 ^ 2
    --> int : |↑(big 0) * ↑(kappa 0) * (↑(cd 0) * Lam ^ 2) * ↑(big (11 + 0)) + ↑(big (15 + 0)) - …| ≤ 4 * ↑(big 0) * rho / rho ^ weights * smax 0
    --> sup : ∀ x ∈ Set.Icc (-2) 2, |(aeval x) p.R| ≤ 2 * (3 * ↑terms + 20 + 1) * √↑(big (19 + 0))
    --> s : Seg delta (yleft 0) (yright 0) (↑(big (11 + 0)) / Lam ^ 2) (delta ^ 2 / 4) Q Q'
    --> onto : ∀ y ∈ Set.Icc (yleft 0) (yright 0), …;  v1 : Q (yleft 0) = 64 * UU ^ 3 * bern 0 0 / Lam
    --> v2 : Q (yright 0) = 64 * VV ^ 3 * bern 0 3 / Lam
    --> v3 : yleft 0 * Q' (yleft 0) = 16 * UU ^ 3 * (↑(aa 0) - 2 * ↑tt) * (UU * bern 0 1 - (3 * UU + 12 * ↑tt) * bern 0 0) / (↑(kappa 0) * Lam)
    --> v4 : yright 0 * Q' (yright 0) = 16 * VV ^ 3 * (↑(aa 0) + 2 * ↑tt) * ((3 * VV - 12 * ↑tt) * bern 0 3 - VV * bern 0 2) / (↑(kappa 0) * Lam)
    --> hy : y ∈ Set.Icc (yleft 0) (yright 0)
    --> mem : ∀ x ∈ [↑p.g0, ↑p.g1 / 3, ↑p.g2 / 3, ↑p.g3], ∃ i < 4, bern 0 i / ↑(if i % 3 = 0 then 1 else 3) = x
    --> small : ∀ i < 4, (64 * |bern 0 i / ↑(if i % 3 = 0 then 1 else 3)| + 16 * norm1 0 * Lam) * UU ^ 3 ≤ C * Lam
    --> up : ∀ x ∈ [↑p.g0, ↑p.g1 / 3, ↑p.g2 / 3, ↑p.g3], 64 * |x| + 16 * (norm1 0 * Lam) ≤ C * Lam / UU ^ 3
    have := p.range_ge (lo := Lam / 1024 / VV ^ 3) hx nrm.2 (by simpa only [le_min_iff, g] using pos)
    --> this : Lam / 1024 / VV ^ 3 ≤ (aeval x) p.P0
    calc _ = Lam / 1024 / VV ^ 3 * VV ^ 3 / Lam := by field_simp
      _ ≤ Lam / 1024 / VV ^ 3 * u ^ 3 / Lam := by gcongr
      _ ≤ _ := by gcongr
  --> ⊢ |(aeval x) p.P0 * u ^ 3 / Lam| ≤ C
  · have := abs_le.2 (p.range_le (hi := C * Lam / UU ^ 3) hx nrm.2 fun x hx =>
      ⟨by linarith only [up x hx, neg_abs_le x], by linarith only [up x hx, le_abs_self x]⟩)
    --> this : |(aeval x) p.P0| ≤ C * Lam / UU ^ 3
    rw [abs_div, abs_mul, abs_of_pos Λ0, abs_of_pos (pow_pos u0 3)]
    --> ⊢ |(aeval x) p.P0| * u ^ 3 / Lam ≤ C
    calc _ ≤ |aeval x p.P0| * UU ^ 3 / Lam := by gcongr
      _ ≤ C * Lam / UU ^ 3 * UU ^ 3 / Lam := by gcongr
      _ = _ := by field_simp

/-- Both bounds, in terms of the total action that numerics.py states. -/
theorem kerr_bounds (F : Facts) {S lo hi : ℝ} (hS : S = (∑ c ∈ range chunks, action c * 1073741824 ^ (400 * c)) / Lam ^ 2) (acc : 250 ≤ accuracy)
    (S0 : 0.91 ≤ S) (l0 : 0 ≤ lo) (l1 : lo ≤ 4 * Real.pi * (S - 2 ^ 409 * delta ^ 2)) (h1 : 4 * Real.pi * (S + 2 ^ 141 * delta ^ 2) < hi) :
    Claim lo ∧ ¬Claim hi := by
  have seg := @piece_seg F
  obtain ⟨-, ⟨t0, tb, -, -, -, z5, z10, y0, y3⟩, -, -, cs, join, -, -, -, -, -, len, act, -⟩ := F
  --> t0 : 0 < tt;  tb : 2 * tt < bb;  z5 : dlen 5 = 0;  z10 : dlen 10 = 0;  y0 : 1 ≤ yright 0
  --> y3 : yright 3 ≤ 1073741824
  --> cs : ∀ J < 4, 0 < cn J ∧ 0 < cd J ∧ UU * ↑(mm J 1) = (3 * UU + 12 * ↑tt) * ↑(mm J 0) ∧ VV * ↑(mm J 3) = 12 * ↑tt * ↑(mm J 5)
  --> join : ∀ J < 3, VV ^ 3 * ↑(mm J 5) = UU ^ 3 * ↑(mm (J + 1) 0) ∧ VV ^ 4 * (↑(aa J) + 2 * ↑tt) * ↑(mm J 4) * ↑(kappa (J + 1)) = UU ^ 4 * VV * ↑(mm (J + 1) 2) * ↑(kappa J) ∧ (↑(cn J) * ↑(cd (J + 1)) * UU ^ 2 * if J = 0 then 4 * ↑tt * VV else UU ^ 2) = ↑(cn (J + 1)) * ↑(cd J) * VV ^ 4
  --> len : ∀ J < 4, dlen (11 + J) = 400 * chunks
  --> act : ∀ c < chunks, ∑ J ∈ range 4, ∑ l ∈ range 400, ↑(dat (doff (11 + J) + (400 * c + l))) * 1073741824 ^ l = action c
  have V0 : 0 < VV := by have : (2 * tt : ℝ) < bb := by exact_mod_cast tb
                         unfold VV; /-> ⊢ 0 < ↑bb - 2 * ↑tt -/ linarith
  have b0 : 0 < bb := by omega
  have U0 : 0 < UU := by unfold UU; /-> ⊢ 0 < ↑bb + 2 * ↑tt -/ positivity
  have κ0 (J) : (kappa J : ℝ) ≠ 0 := by unfold kappa; /-> ⊢ ↑(if J = 0 then tt * (2 * tt + bb) else 4 * tt * bb) ≠ 0 -/ positivity
  have all (J) (hJ : J < 4) : yright 0 ≤ yright J ∧ ∃ Q Q', Seg delta 0 (yright J) (∑ j ∈ range (J + 1), big (11 + j) / Lam ^ 2) (∑ _ ∈ range (J + 1), delta ^ 2 / 4) Q Q' ∧
      Q (yright J) = 64 * (VV ^ 3 * mm J 5) * big (2 + J) / Lam ∧
      yright J * Q' (yright J) = -16 * (VV ^ 4 * (aa J + 2 * tt) * mm J 4 / kappa J) * big (7 + J) / Lam ∧
      (∀ y ∈ Set.Icc 0 (yright 0), 1 / 1024 ≤ Q y ∧ |Q y| ≤ 10) ∧ ∀ y ∈ Set.Icc (yright 0) (yright J), J ≠ 0 → |Q y| ≤ 0.9 := by
    induction J with
    | zero =>
      --> hJ : 0 < 4
      --> ⊢ yright 0 ≤ yright 0 ∧ ∃ Q Q', Seg delta 0 (yright 0) (∑ j ∈ range (0 + 1), ↑(big (11 + j)) / Lam ^ 2) (∑ x ∈ range (0 + 1), delta ^ 2 / 4) Q Q' ∧ Q (yright 0) = 64 * (VV ^ 3 * ↑(mm 0 5)) * ↑(big (2 + 0)) / Lam ∧ yright 0 * Q' (yright 0) = -16 * (VV ^ 4 * (↑(aa 0) + 2 * ↑tt) * ↑(mm 0 4) / ↑(kappa 0)) * ↑(big (7 + 0)) / Lam ∧ … ∧ ∀ y ∈ Set.Icc (yright 0) (yright 0), 0 ≠ 0 → |Q y| ≤ 0.9
      obtain ⟨Q, Q', s, -, a, -, b, c⟩ := seg hJ
      --> Q Q' : ℝ → ℝ;  s : Seg delta (yleft 0) (yright 0) (↑(big (11 + 0)) / Lam ^ 2) (delta ^ 2 / 4) Q Q'
      --> a : Q (yright 0) = 64 * (VV ^ 3 * ↑(mm 0 5)) * ↑(big (2 + 0)) / Lam
      --> b : yright 0 * Q' (yright 0) = -16 * (VV ^ 4 * (↑(aa 0) + 2 * ↑tt) * ↑(mm 0 4) / ↑(kappa 0)) * ↑(big (7 + 0)) / Lam
      --> c : ∀ y ∈ Set.Icc (yleft 0) (yright 0), (0 = 0 → 1 / 1024 ≤ Q y) ∧ |Q y| ≤ if 0 = 0 then 10 else 0.9
      simp only [yleft, if_true, true_imp_iff] at s c
      --> s : Seg delta 0 (yright 0) (↑(big (11 + 0)) / Lam ^ 2) (delta ^ 2 / 4) Q Q'
      --> c : ∀ y ∈ Set.Icc 0 (yright 0), 1 / 1024 ≤ Q y ∧ |Q y| ≤ 10
      exact ⟨le_rfl, Q, Q', by simpa using s, a, b, c, by simp⟩
    | succ J ih =>
      --> hJ : J + 1 < 4  ⊢ (long)
      obtain ⟨le, P, P', p, p1, p2, core, small⟩ := ih (by omega)
      --> le : yright 0 ≤ yright J;  P P' : ℝ → ℝ
      --> p : Seg delta 0 (yright J) (∑ j ∈ range (J + 1), ↑(big (11 + j)) / Lam ^ 2) (∑ x ∈ range (J + 1), delta ^ 2 / 4) P P'
      --> p1 : P (yright J) = 64 * (VV ^ 3 * ↑(mm J 5)) * ↑(big (2 + J)) / Lam
      --> p2 : yright J * P' (yright J) = -16 * (VV ^ 4 * (↑(aa J) + 2 * ↑tt) * ↑(mm J 4) / ↑(kappa J)) * ↑(big (7 + J)) / Lam
      --> core : ∀ y ∈ Set.Icc 0 (yright 0), 1 / 1024 ≤ P y ∧ |P y| ≤ 10
      --> small : ∀ y ∈ Set.Icc (yright 0) (yright J), J ≠ 0 → |P y| ≤ 0.9  ⊢ (long)
      obtain ⟨R, R', r, r1, a, r2, b, c⟩ := seg hJ
      --> R R' : ℝ → ℝ
      --> r : Seg delta (yleft (J + 1)) (yright (J + 1)) (↑(big (11 + (J + 1))) / Lam ^ 2) (delta ^ 2 / 4) R R'
      --> r1 : R (yleft (J + 1)) = 64 * (UU ^ 3 * ↑(mm (J + 1) 0)) * ↑(big (1 + (J + 1))) / Lam
      --> a : R (yright (J + 1)) = 64 * (VV ^ 3 * ↑(mm (J + 1) 5)) * ↑(big (2 + (J + 1))) / Lam
      --> r2 : yleft (J + 1) * R' (yleft (J + 1)) = -16 * (UU ^ 4 * (↑(aa (J + 1)) - 2 * ↑tt) * ↑(mm (J + 1) 2) / ↑(kappa (J + 1))) * ↑(big (6 + (J + 1))) / Lam
      --> b : yright (J + 1) * R' (yright (J + 1)) = -16 * (VV ^ 4 * (↑(aa (J + 1)) + 2 * ↑tt) * ↑(mm (J + 1) 4) / ↑(kappa (J + 1))) * ↑(big (7 + (J + 1))) / Lam
      --> c : ∀ y ∈ Set.Icc (yleft (J + 1)) (yright (J + 1)), (J + 1 = 0 → 1 / 1024 ≤ R y) ∧ |R y| ≤ if J + 1 = 0 then 10 else 0.9
      --> ⊢ (long)
      obtain ⟨j1, j2, j3⟩ := join J (by omega)
      --> j1 : VV ^ 3 * ↑(mm J 5) = UU ^ 3 * ↑(mm (J + 1) 0)
      --> j2 : VV ^ 4 * (↑(aa J) + 2 * ↑tt) * ↑(mm J 4) * ↑(kappa (J + 1)) = UU ^ 4 * VV * ↑(mm (J + 1) 2) * ↑(kappa J)
      --> j3 : (↑(cn J) * ↑(cd (J + 1)) * UU ^ 2 * if J = 0 then 4 * ↑tt * VV else UU ^ 2) = ↑(cn (J + 1)) * ↑(cd J) * VV ^ 4
      --> ⊢ (long)
      have e : yleft (J + 1) = yright J := by
        have := (cs J (by omega)).2.1; have := (cs _ hJ).2.1
        --> this✝ : 0 < cd J;  this : 0 < cd (J + 1)
        simp only [yleft, yright, Nat.succ_ne_zero, if_false]
        --> ⊢ ↑(cn (J + 1)) / ↑(cd (J + 1)) * (VV / UU) ^ 2 = ↑(cn J) / ↑(cd J) * if J = 0 then 4 * ↑tt / VV else (UU / VV) ^ 2
        split_ifs at j3 ⊢ <;> field_simp
        --> h✝ : J = 0;  j3 : ↑(cn J) * ↑(cd (J + 1)) * UU ^ 2 * (4 * ↑tt * VV) = ↑(cn (J + 1)) * ↑(cd J) * VV ^ 4
        --> ⊢ ↑(cn (J + 1)) * VV ^ 3 * ↑(cd J) = ↑(cd (J + 1)) * UU ^ 2 * ↑(cn J) * 4 * ↑tt
        · exact mul_right_cancel₀ V0.ne' (by linarith only [j3])
        --> h✝ : ¬J = 0;  j3 : ↑(cn J) * ↑(cd (J + 1)) * UU ^ 2 * UU ^ 2 = ↑(cn (J + 1)) * ↑(cd J) * VV ^ 4
        --> ⊢ ↑(cn (J + 1)) * VV ^ 4 * ↑(cd J) = ↑(cd (J + 1)) * UU ^ 4 * ↑(cn J)
        · linarith only [j3]
      rw [e] at r r1 r2 c
      --> r : Seg delta (yright J) (yright (J + 1)) (↑(big (11 + (J + 1))) / Lam ^ 2) (delta ^ 2 / 4) R R'
      --> r1 : R (yright J) = 64 * (UU ^ 3 * ↑(mm (J + 1) 0)) * ↑(big (1 + (J + 1))) / Lam
      --> r2 : yright J * R' (yright J) = …;  c : ∀ y ∈ Set.Icc (yright J) (yright (J + 1)), …  ⊢ (long)
      obtain ⟨Q, Q', s, l, g⟩ := p.glue r (by rw [p1, r1, j1, show 1 + (J + 1) = 2 + J by omega]) (mul_left_cancel₀ (a := yright J) (by linarith) (by
        --> ⊢ yright J * P' (yright J) = yright J * R' (yright J)
        rw [p2, r2, (div_eq_div_iff (κ0 _) (κ0 _)).2 j2, show 6 + (J + 1) = 7 + J by omega, aa, if_neg J.succ_ne_zero, VV]))
      --> Q Q' : ℝ → ℝ
      --> s : Seg delta 0 (yright (J + 1)) (∑ j ∈ range (J + 1), ↑(big (11 + j)) / Lam ^ 2 + ↑(big (11 + (J + 1))) / Lam ^ 2) (∑ x ∈ range (J + 1), delta ^ 2 / 4 + delta ^ 2 / 4) Q Q'
      --> l : ∀ y ≤ yright J, Q y = P y;  g : ∀ (y : ℝ), yright J ≤ y → Q y = R y ∧ Q' y = R' y  ⊢ (long)
      refine ⟨le.trans r.le, Q, Q', by rwa [sum_range_succ _ (J + 1), sum_range_succ _ (J + 1)], by rwa [(g _ r.le).1], by rwa [(g _ r.le).2],
        fun y hy => by rw [l y (hy.2.trans le)]; exact core y hy, fun y hy _ => ?_⟩
      --> y : ℝ;  hy : y ∈ Set.Icc (yright 0) (yright (J + 1));  x✝ : J + 1 ≠ 0
      rcases lt_or_ge y (yright J) with h | h
      --> h : y < yright J
      · rw [l y h.le]; /-> ⊢ |P y| ≤ 0.9 -/ exact small y ⟨hy.1, h.le⟩ (by rintro rfl; linarith [hy.1])
      --> h : yright J ≤ y
      · rw [(g y h).1]; /-> ⊢ |R y| ≤ 0.9 -/ simpa using (c y ⟨h, hy.2⟩).2
  obtain ⟨le, Q, Q', s, a, b, core, small⟩ := all 3 (by omega)
  --> le : yright 0 ≤ yright 3;  Q Q' : ℝ → ℝ
  --> s : Seg delta 0 (yright 3) (∑ j ∈ range (3 + 1), ↑(big (11 + j)) / Lam ^ 2) (∑ x ∈ range (3 + 1), delta ^ 2 / 4) Q Q'
  --> a : Q (yright 3) = 64 * (VV ^ 3 * ↑(mm 3 5)) * ↑(big (2 + 3)) / Lam
  --> b : yright 3 * Q' (yright 3) = -16 * (VV ^ 4 * (↑(aa 3) + 2 * ↑tt) * ↑(mm 3 4) / ↑(kappa 3)) * ↑(big (7 + 3)) / Lam
  --> core : ∀ y ∈ Set.Icc 0 (yright 0), 1 / 1024 ≤ Q y ∧ |Q y| ≤ 10
  --> small : ∀ y ∈ Set.Icc (yright 0) (yright 3), 3 ≠ 0 → |Q y| ≤ 0.9
  have e : ∑ j ∈ range (3 + 1), big (11 + j) / Lam ^ 2 = S := by
    rw [hS, ← sum_div, sum_congr rfl fun j hj => by rw [← bigr_eq, bigr, len j (mem_range.1 hj), sum_blocks], sum_comm]
    --> ⊢ (∑ y ∈ range chunks, ∑ x ∈ range (3 + 1), ∑ j ∈ range 400, ↑(dat (doff (11 + x) + (400 * y + j))) * 1073741824 ^ (400 * y + j)) / Lam ^ 2 = (∑ c ∈ range chunks, action c * 1073741824 ^ (400 * c)) / Lam ^ 2
    congr 1; refine sum_congr rfl fun c hc => ?_
    --> c : ℕ;  hc : c ∈ range chunks
    --> ⊢ ∑ x ∈ range (3 + 1), ∑ j ∈ range 400, ↑(dat (doff (11 + x) + (400 * c + j))) * 1073741824 ^ (400 * c + j) = action c * 1073741824 ^ (400 * c)
    rw [← act c (mem_range.1 hc)]
    --> ⊢ … = (∑ J ∈ range 4, ∑ l ∈ range 400, ↑(dat (doff (11 + J) + (400 * c + l))) * 1073741824 ^ l) * 1073741824 ^ (400 * c)
    simp only [sum_mul, mul_assoc, ← pow_add, add_comm (400 * c)]
  rw [e, show ∑ _ ∈ range (3 + 1), delta ^ 2 / 4 = delta ^ 2 by simp; ring] at s
  --> s : Seg delta 0 (yright 3) S (delta ^ 2) Q Q'
  refine s.bounds (by unfold delta; positivity) (by unfold delta; gcongr; norm_num) (by linarith) (by simpa [big, z5] using a) ?_ ⟨y0, le⟩ core
    (fun y hy => small y hy (by omega)) S0 l0 l1 h1
  --> ⊢ Q' (yright 3) = 0
  simpa [big, z10, show yright 3 ≠ 0 by linarith] using b

/-! ### π to many places, by Machin's formula and binary splitting -/

/-- The `2 ^ d` pairs of terms of the series for `arctan (1 / x)` from pair `k`, as `p x / (q x ^ (4 (k + 2 ^ d)))`. -/
def atanSplit (x : ℕ) : ℕ → ℕ → ℕ × ℕ
  | 0, k => ((4 * k + 3) * x ^ 2 - (4 * k + 1), (4 * k + 1) * (4 * k + 3))
  | d + 1, k => match atanSplit x d k, atanSplit x d (k + 2 ^ d) with
    | (p, q), (r, s) => (p * s * x ^ (4 * 2 ^ d) + r * q, q * s)

lemma atanSplit_eq {x : ℕ} (hx : 0 < x) (d k : ℕ) : 0 < (atanSplit x d k).2 ∧
    ((atanSplit x d k).1 * x / ((atanSplit x d k).2 * x ^ (4 * (k + 2 ^ d))) : ℝ) =
      ∑ i ∈ range (2 * (k + 2 ^ d)), (-1) ^ i * ((x : ℝ)⁻¹ ^ (2 * i + 1) / (2 * i + 1)) - ∑ i ∈ range (2 * k), (-1) ^ i * ((x : ℝ)⁻¹ ^ (2 * i + 1) / (2 * i + 1)) := by
  induction d generalizing k with
  | zero =>
    --> ⊢ 0 < (atanSplit x 0 k).2 ∧ ↑(atanSplit x 0 k).1 * ↑x / (↑(atanSplit x 0 k).2 * ↑x ^ (4 * (k + 2 ^ 0))) = ∑ i ∈ range (2 * (k + 2 ^ 0)), … - …
    simp only [atanSplit]
    --> ⊢ 0 < (4 * k + 1) * (4 * k + 3) ∧ ↑((4 * k + 3) * x ^ 2 - (4 * k + 1)) * ↑x / (↑((4 * k + 1) * (4 * k + 3)) * ↑x ^ (4 * (k + 2 ^ 0))) = …
    rw [Nat.cast_sub (by nlinarith [Nat.one_le_pow 2 x hx]), show 2 * (k + 2 ^ 0) = 2 * k + 1 + 1 by ring, sum_range_succ, sum_range_succ, pow_succ (-1 : ℝ), pow_mul (-1 : ℝ)]
    --> ⊢ 0 < (4 * k + 1) * (4 * k + 3) ∧ (↑((4 * k + 3) * x ^ 2) - ↑(4 * k + 1)) * ↑x / … = ∑ x_1 ∈ range (2 * k), (-1) ^ x_1 * ((↑x)⁻¹ ^ (2 * x_1 + 1) / (2 * ↑x_1 + 1)) + ((-1) ^ 2) ^ k * ((↑x)⁻¹ ^ (2 * (2 * k) + 1) / (2 * ↑(2 * k) + 1)) + ((-1) ^ 2) ^ k * -1 * ((↑x)⁻¹ ^ (2 * (2 * k + 1) + 1) / (2 * ↑(2 * k + 1) + 1)) - …
    refine ⟨by positivity, ?_⟩
    --> ⊢ (↑((4 * k + 3) * x ^ 2) - ↑(4 * k + 1)) * ↑x / (↑((4 * k + 1) * (4 * k + 3)) * ↑x ^ (4 * (k + 2 ^ 0))) = ∑ x_1 ∈ range (2 * k), (-1) ^ x_1 * ((↑x)⁻¹ ^ (2 * x_1 + 1) / (2 * ↑x_1 + 1)) + ((-1) ^ 2) ^ k * ((↑x)⁻¹ ^ (2 * (2 * k) + 1) / (2 * ↑(2 * k) + 1)) + ((-1) ^ 2) ^ k * -1 * ((↑x)⁻¹ ^ (2 * (2 * k + 1) + 1) / (2 * ↑(2 * k + 1) + 1)) - ∑ i ∈ range (2 * k), (-1) ^ i * ((↑x)⁻¹ ^ (2 * i + 1) / (2 * ↑i + 1))
    rw [add_assoc, add_sub_cancel_left]; simp only [neg_one_sq, one_pow, inv_pow]; push_cast; field_simp; /-> ⊢ ↑x * ((4 * ↑k + 3) * ↑x ^ 2 - (4 * ↑k + 1)) * ↑x ^ (2 * (2 * k) + 1) * (↑k * 2 ^ 2 + 1) * ↑x ^ (2 * (2 * k + 1) + 1) * (2 * (↑k * 2 + 1) + 1) = (4 * ↑k + 3) * (4 * ↑k + 1) * ↑x ^ (4 * (k + 1)) * (↑x ^ (2 * (2 * k + 1) + 1) * (2 * (↑k * 2 + 1) + 1) + -(↑x ^ (2 * (2 * k) + 1) * (↑k * 2 ^ 2 + 1))) -/ ring
  | succ d ih =>
    --> ih : ∀ (k : ℕ), 0 < (atanSplit x d k).2 ∧ ↑(atanSplit x d k).1 * ↑x / (↑(atanSplit x d k).2 * ↑x ^ (4 * (k + 2 ^ d))) = ∑ i ∈ range (2 * (k + 2 ^ d)), (-1) ^ i * ((↑x)⁻¹ ^ (2 * i + 1) / (2 * ↑i + 1)) - ∑ i ∈ range (2 * k), (-1) ^ i * ((↑x)⁻¹ ^ (2 * i + 1) / (2 * ↑i + 1))
    --> ⊢ 0 < (atanSplit x (d + 1) k).2 ∧ ↑(atanSplit x (d + 1) k).1 * ↑x / (↑(atanSplit x (d + 1) k).2 * ↑x ^ (4 * (k + 2 ^ (d + 1)))) = ∑ i ∈ range (2 * (k + 2 ^ (d + 1))), … - …
    obtain ⟨a0, a⟩ := ih k
    --> a0 : 0 < (atanSplit x d k).2
    --> a : ↑(atanSplit x d k).1 * ↑x / (↑(atanSplit x d k).2 * ↑x ^ (4 * (k + 2 ^ d))) = ∑ i ∈ range (2 * (k + 2 ^ d)), (-1) ^ i * ((↑x)⁻¹ ^ (2 * i + 1) / (2 * ↑i + 1)) - ∑ i ∈ range (2 * k), (-1) ^ i * ((↑x)⁻¹ ^ (2 * i + 1) / (2 * ↑i + 1))
    obtain ⟨b0, b⟩ := ih (k + 2 ^ d)
    --> b0 : 0 < (atanSplit x d (k + 2 ^ d)).2
    --> b : ↑(atanSplit x d (k + 2 ^ d)).1 * ↑x / (↑(atanSplit x d (k + 2 ^ d)).2 * ↑x ^ (4 * (k + 2 ^ d + 2 ^ d))) = ∑ i ∈ range (2 * (k + 2 ^ d + 2 ^ d)), (-1) ^ i * ((↑x)⁻¹ ^ (2 * i + 1) / (2 * ↑i + 1)) - ∑ i ∈ range (2 * (k + 2 ^ d)), (-1) ^ i * ((↑x)⁻¹ ^ (2 * i + 1) / (2 * ↑i + 1))
    simp only [atanSplit]
    --> ⊢ 0 < (atanSplit x d k).2 * (atanSplit x d (k + 2 ^ d)).2 ∧ ↑((atanSplit x d k).1 * (atanSplit x d (k + 2 ^ d)).2 * x ^ (4 * 2 ^ d) + (atanSplit x d (k + 2 ^ d)).1 * (atanSplit x d k).2) * ↑x / (↑((atanSplit x d k).2 * (atanSplit x d (k + 2 ^ d)).2) * ↑x ^ (4 * (k + 2 ^ (d + 1)))) = …
    refine ⟨by positivity, ?_⟩
    --> ⊢ ↑((atanSplit x d k).1 * (atanSplit x d (k + 2 ^ d)).2 * x ^ (4 * 2 ^ d) + (atanSplit x d (k + 2 ^ d)).1 * (atanSplit x d k).2) * ↑x / (↑((atanSplit x d k).2 * (atanSplit x d (k + 2 ^ d)).2) * ↑x ^ (4 * (k + 2 ^ (d + 1)))) = ∑ i ∈ range (2 * (k + 2 ^ (d + 1))), (-1) ^ i * ((↑x)⁻¹ ^ (2 * i + 1) / (2 * ↑i + 1)) - ∑ i ∈ range (2 * k), (-1) ^ i * ((↑x)⁻¹ ^ (2 * i + 1) / (2 * ↑i + 1))
    rw [show k + 2 ^ (d + 1) = k + 2 ^ d + 2 ^ d by ring, ← sub_add_sub_cancel _ (∑ i ∈ range (2 * (k + 2 ^ d)), (-1) ^ i * ((x : ℝ)⁻¹ ^ (2 * i + 1) / (2 * i + 1))), ← a, ← b]
    --> ⊢ … / (… * ↑x ^ (4 * (k + 2 ^ d + 2 ^ d))) = ↑(atanSplit x d (k + 2 ^ d)).1 * ↑x / (↑(atanSplit x d (k + 2 ^ d)).2 * ↑x ^ (4 * (k + 2 ^ d + 2 ^ d))) + ↑(atanSplit x d k).1 * ↑x / (↑(atanSplit x d k).2 * ↑x ^ (4 * (k + 2 ^ d)))
    push_cast; field_simp; /-> ⊢ (↑(atanSplit x d k).1 * ↑(atanSplit x d (k + 2 ^ d)).2 * ↑x ^ (4 * 2 ^ d) + ↑(atanSplit x d (k + 2 ^ d)).1 * ↑(atanSplit x d k).2) * ↑x ^ (4 * (k + 2 ^ d)) = ↑(atanSplit x d (k + 2 ^ d)).1 * ↑(atanSplit x d k).2 * ↑x ^ (4 * (k + 2 ^ d)) + ↑(atanSplit x d k).1 * ↑(atanSplit x d (k + 2 ^ d)).2 * ↑x ^ (4 * (k + 2 ^ d + 2 ^ d)) -/ ring

def atanFloor (x d b : ℕ) : ℕ := match atanSplit x d 0 with | (p, q) => p * x * 2 ^ b / (q * x ^ (4 * 2 ^ d))

lemma atanFloor_le {x d b : ℕ} (hx : 1 < x) (h : 2 ^ b ≤ x ^ (4 * 2 ^ d + 1)) :
    atanFloor x d b ≤ Real.arctan (x : ℝ)⁻¹ * 2 ^ b ∧ Real.arctan (x : ℝ)⁻¹ * 2 ^ b ≤ atanFloor x d b + 2 := by
  have x1 : (x : ℝ)⁻¹ < 1 := inv_lt_one_of_one_lt₀ (by exact_mod_cast hx)
  have lim := (Real.hasSum_arctan (x := (x : ℝ)⁻¹) (by simpa using x1)).tendsto_sum_nat
  --> lim : Filter.Tendsto (fun n => ∑ i ∈ range n, (-1) ^ i * (↑x)⁻¹ ^ (2 * i + 1) / ↑(2 * i + 1)) Filter.atTop (nhds (Real.arctan (↑x)⁻¹))
  simp only [mul_div_assoc] at lim; push_cast at lim
  --> lim : Filter.Tendsto (fun n => ∑ x_1 ∈ range n, (-1) ^ x_1 * ((↑x)⁻¹ ^ (2 * x_1 + 1) / (2 * ↑x_1 + 1))) Filter.atTop (nhds (Real.arctan (↑x)⁻¹))
  have anti : Antitone fun i : ℕ => (x : ℝ)⁻¹ ^ (2 * i + 1) / (2 * i + 1) := fun i j l =>
    div_le_div₀ (by positivity) (pow_le_pow_of_le_one (by positivity) x1.le (by omega)) (by positivity) (by gcongr)
  have lo := anti.alternating_series_le_tendsto lim (2 ^ d)
  --> lo : ∑ i ∈ range (2 * 2 ^ d), (-1) ^ i * ((↑x)⁻¹ ^ (2 * i + 1) / (2 * ↑i + 1)) ≤ Real.arctan (↑x)⁻¹
  have hi := anti.tendsto_le_alternating_series lim (2 ^ d)
  --> hi : Real.arctan (↑x)⁻¹ ≤ ∑ i ∈ range (2 * 2 ^ d + 1), (-1) ^ i * ((↑x)⁻¹ ^ (2 * i + 1) / (2 * ↑i + 1))
  have e := (atanSplit_eq (x := x) (by omega) d 0).2
  --> e : ↑(atanSplit x d 0).1 * ↑x / (↑(atanSplit x d 0).2 * ↑x ^ (4 * (0 + 2 ^ d))) = ∑ i ∈ range (2 * (0 + 2 ^ d)), (-1) ^ i * ((↑x)⁻¹ ^ (2 * i + 1) / (2 * ↑i + 1)) - ∑ i ∈ range (2 * 0), (-1) ^ i * ((↑x)⁻¹ ^ (2 * i + 1) / (2 * ↑i + 1))
  simp only [zero_add, mul_zero, sum_range_zero, sub_zero] at e
  --> e : ↑(atanSplit x d 0).1 * ↑x / (↑(atanSplit x d 0).2 * ↑x ^ (4 * 2 ^ d)) = ∑ x_1 ∈ range (2 * 2 ^ d), (-1) ^ x_1 * ((↑x)⁻¹ ^ (2 * x_1 + 1) / (2 * ↑x_1 + 1))
  rw [sum_range_succ, pow_mul (-1 : ℝ), neg_one_sq, one_pow, one_mul, ← e] at hi
  --> hi : Real.arctan (↑x)⁻¹ ≤ ↑(atanSplit x d 0).1 * ↑x / (↑(atanSplit x d 0).2 * ↑x ^ (4 * 2 ^ d)) + (↑x)⁻¹ ^ (2 * (2 * 2 ^ d) + 1) / (2 * ↑(2 * 2 ^ d) + 1)
  rw [← e] at lo
  --> lo : ↑(atanSplit x d 0).1 * ↑x / (↑(atanSplit x d 0).2 * ↑x ^ (4 * 2 ^ d)) ≤ Real.arctan (↑x)⁻¹
  have t : (x : ℝ)⁻¹ ^ (2 * (2 * 2 ^ d) + 1) / (2 * (2 * 2 ^ d : ℕ) + 1) * 2 ^ b ≤ 1 := by
    refine le_trans (mul_le_mul_of_nonneg_right (div_le_self (by positivity) (by simp)) (by positivity)) ?_
    --> ⊢ (↑x)⁻¹ ^ (2 * (2 * 2 ^ d) + 1) * 2 ^ b ≤ 1
    rw [inv_pow, inv_mul_le_one₀ (by positivity), ← mul_assoc]; /-> ⊢ 2 ^ b ≤ ↑x ^ (2 * 2 * 2 ^ d + 1) -/ exact_mod_cast h
  have f : atanFloor x d b = ⌊((atanSplit x d 0).1 * x / ((atanSplit x d 0).2 * x ^ (4 * 2 ^ d)) * 2 ^ b : ℝ)⌋₊ := by
    simp only [atanFloor]; rw [← Nat.floor_div_eq_div (K := ℝ)]; push_cast; congr 1; /-> ⊢ ↑(atanSplit x d 0).1 * ↑x * 2 ^ b / … = ↑(atanSplit x d 0).1 * ↑x / (↑(atanSplit x d 0).2 * ↑x ^ (4 * 2 ^ d)) * 2 ^ b -/ ring
  rw [f]
  --> ⊢ ↑⌊↑(atanSplit x d 0).1 * ↑x / (↑(atanSplit x d 0).2 * ↑x ^ (4 * 2 ^ d)) * 2 ^ b⌋₊ ≤ Real.arctan (↑x)⁻¹ * 2 ^ b ∧ Real.arctan (↑x)⁻¹ * 2 ^ b ≤ ↑⌊↑(atanSplit x d 0).1 * ↑x / (↑(atanSplit x d 0).2 * ↑x ^ (4 * 2 ^ d)) * 2 ^ b⌋₊ + 2
  have p : (0 : ℝ) ≤ 2 ^ b := by positivity
  exact ⟨(Nat.floor_le (by positivity)).trans (mul_le_mul_of_nonneg_right lo p), by
    --> ⊢ Real.arctan (↑x)⁻¹ * 2 ^ b ≤ ↑⌊↑(atanSplit x d 0).1 * ↑x / (↑(atanSplit x d 0).2 * ↑x ^ (4 * 2 ^ d)) * 2 ^ b⌋₊ + 2
    linarith [Nat.lt_floor_add_one ((atanSplit x d 0).1 * x / ((atanSplit x d 0).2 * x ^ (4 * 2 ^ d)) * 2 ^ b : ℝ), mul_le_mul_of_nonneg_right hi p]⟩

/-- What is left is a comparison of integers. -/
theorem kerr_final (F : Facts) (T A B d e lo hi places : ℕ) (hT : ∑ c ∈ range chunks, action c * 1073741824 ^ (400 * c) = T) {s a : ℕ} (hs : scale = s) (ha : accuracy = a)
    (hA : atanFloor 5 d (2 * s) = A) (hB : atanFloor 239 e (2 * s) = B)
    (h : 250 ≤ a ∧ a ≤ s ∧ 2 ^ (2 * s) ≤ 5 ^ (4 * 2 ^ d + 1) ∧ 2 ^ (2 * s) ≤ 239 ^ (4 * 2 ^ e + 1) ∧ 91 * 2 ^ (2 * s) ≤ 100 * T ∧ 2 ^ (409 + 2 * (s - a)) ≤ T ∧ B + 2 ≤ 4 * A ∧
      lo * (2 ^ (2 * s) * 2 ^ (2 * s)) ≤ 16 * (4 * A - (B + 2)) * (T - 2 ^ (409 + 2 * (s - a))) * 10 ^ places ∧
      16 * (4 * A - (B + 2) + 10) * (T + 2 ^ (141 + 2 * (s - a))) * 10 ^ places < hi * (2 ^ (2 * s) * 2 ^ (2 * s))) :
    Claim (OfScientific.ofScientific lo true places) ∧ ¬Claim (OfScientific.ofScientific hi true places) := by
  obtain ⟨a0, as, p5, p239, S0, T0, AB, l, u⟩ := h
  --> a0 : 250 ≤ a;  as : a ≤ s;  p5 : 2 ^ (2 * s) ≤ 5 ^ (4 * 2 ^ d + 1)
  --> p239 : 2 ^ (2 * s) ≤ 239 ^ (4 * 2 ^ e + 1);  S0 : 91 * 2 ^ (2 * s) ≤ 100 * T
  --> T0 : 2 ^ (409 + 2 * (s - a)) ≤ T;  AB : B + 2 ≤ 4 * A
  --> l : lo * (2 ^ (2 * s) * 2 ^ (2 * s)) ≤ 16 * (4 * A - (B + 2)) * (T - 2 ^ (409 + 2 * (s - a))) * 10 ^ places
  --> u : 16 * (4 * A - (B + 2) + 10) * (T + 2 ^ (141 + 2 * (s - a))) * 10 ^ places < hi * (2 ^ (2 * s) * 2 ^ (2 * s))
  have sci (m : ℕ) : (OfScientific.ofScientific m true places : ℝ) = m / 10 ^ places := by
    rw [← Rat.cast_ofScientific, ← Rat.ofScientific_eq_ofScientific, Rat.ofScientific_true_def, Rat.mkRat_eq_div]; simp; /-> ⊢ ↑(OfNat.ofNat m) / 10 ^ OfNat.ofNat places = ↑m / 10 ^ places -/ rfl
  have b5 := atanFloor_le (by omega) p5
  --> b5 : ↑(atanFloor 5 d (2 * s)) ≤ Real.arctan (↑5)⁻¹ * 2 ^ (2 * s) ∧ Real.arctan (↑5)⁻¹ * 2 ^ (2 * s) ≤ ↑(atanFloor 5 d (2 * s)) + 2
  have b239 := atanFloor_le (by omega) p239
  --> b239 : ↑(atanFloor 239 e (2 * s)) ≤ Real.arctan (↑239)⁻¹ * 2 ^ (2 * s) ∧ Real.arctan (↑239)⁻¹ * 2 ^ (2 * s) ≤ ↑(atanFloor 239 e (2 * s)) + 2
  simp only [hA, hB, Nat.cast_ofNat] at b5 b239
  --> b5 : ↑A ≤ Real.arctan 5⁻¹ * 2 ^ (2 * s) ∧ Real.arctan 5⁻¹ * 2 ^ (2 * s) ≤ ↑A + 2
  --> b239 : ↑B ≤ Real.arctan 239⁻¹ * 2 ^ (2 * s) ∧ Real.arctan 239⁻¹ * 2 ^ (2 * s) ≤ ↑B + 2
  have W0 : (0 : ℝ) < 2 ^ (2 * s) := by positivity
  have de (k : ℕ) : 2 ^ k * delta ^ 2 = 2 ^ (k + 2 * (s - a)) / 2 ^ (2 * s) := by
    obtain ⟨c, rfl⟩ := Nat.exists_eq_add_of_le as
    --> c : ℕ;  hs : scale = a + c;  hA : atanFloor 5 d (2 * (a + c)) = A
    --> hB : atanFloor 239 e (2 * (a + c)) = B;  as : a ≤ a + c;  p5 : 2 ^ (2 * (a + c)) ≤ 5 ^ (4 * 2 ^ d + 1)
    --> p239 : 2 ^ (2 * (a + c)) ≤ 239 ^ (4 * 2 ^ e + 1);  S0 : 91 * 2 ^ (2 * (a + c)) ≤ 100 * T
    --> T0 : 2 ^ (409 + 2 * (a + c - a)) ≤ T
    --> l : lo * (2 ^ (2 * (a + c)) * 2 ^ (2 * (a + c))) ≤ 16 * (4 * A - (B + 2)) * (T - 2 ^ (409 + 2 * (a + c - a))) * 10 ^ places
    --> u : 16 * (4 * A - (B + 2) + 10) * (T + 2 ^ (141 + 2 * (a + c - a))) * 10 ^ places < hi * (2 ^ (2 * (a + c)) * 2 ^ (2 * (a + c)))
    --> b5 : ↑A ≤ Real.arctan 5⁻¹ * 2 ^ (2 * (a + c)) ∧ Real.arctan 5⁻¹ * 2 ^ (2 * (a + c)) ≤ ↑A + 2
    --> b239 : ↑B ≤ Real.arctan 239⁻¹ * 2 ^ (2 * (a + c)) ∧ Real.arctan 239⁻¹ * 2 ^ (2 * (a + c)) ≤ ↑B + 2
    --> W0 : 0 < 2 ^ (2 * (a + c))  ⊢ 2 ^ k * delta ^ 2 = 2 ^ (k + 2 * (a + c - a)) / 2 ^ (2 * (a + c))
    rw [delta, ha, Nat.add_sub_cancel_left]; field_simp; /-> ⊢ 2 ^ k * 2 ^ (2 * (a + c)) = (2 ^ a) ^ 2 * 2 ^ (k + 2 * c) -/ ring
  have pi := congrArg (· * (2 : ℝ) ^ (2 * s)) Real.four_mul_arctan_inv_5_sub_arctan_inv_239
  --> pi : (4 * Real.arctan 5⁻¹ - Real.arctan 239⁻¹) * 2 ^ (2 * s) = Real.pi / 4 * 2 ^ (2 * s)
  rw [sci, sci]
  --> ⊢ Claim (↑lo / 10 ^ places) ∧ ¬Claim (↑hi / 10 ^ places)
  rify [AB, T0] at l u S0
  --> l : ↑lo * (2 ^ (2 * s) * 2 ^ (2 * s)) ≤ 16 * (4 * ↑A - (↑B + 2)) * (↑T - 2 ^ (409 + 2 * (s - a))) * 10 ^ places
  --> u : 16 * (4 * ↑A - (↑B + 2) + 10) * (↑T + 2 ^ (141 + 2 * (s - a))) * 10 ^ places < ↑hi * (2 ^ (2 * s) * 2 ^ (2 * s))
  --> S0 : 91 * 2 ^ (2 * s) ≤ 100 * ↑T
  rify at T0
  --> T0 : 2 ^ (409 + 2 * (s - a)) ≤ ↑T
  refine kerr_bounds F (S := T / 2 ^ (2 * s)) (by rw [hT, Lam, hs]; ring) (ha ▸ a0) (by rw [le_div_iff₀ W0]; linarith) (by positivity) ?_ ?_
  --> ⊢ ↑lo / 10 ^ places ≤ 4 * Real.pi * (↑T / 2 ^ (2 * s) - 2 ^ 409 * delta ^ 2)
  · rw [de, ← sub_div, div_le_iff₀ (by positivity), ← mul_le_mul_iff_left₀ (mul_pos W0 W0)]
    --> ⊢ ↑lo * (2 ^ (2 * s) * 2 ^ (2 * s)) ≤ 4 * Real.pi * ((↑T - 2 ^ (409 + 2 * (s - a))) / 2 ^ (2 * s)) * 10 ^ places * (2 ^ (2 * s) * 2 ^ (2 * s))
    calc _ ≤ _ := l
      _ ≤ 4 * Real.pi * 2 ^ (2 * s) * (T - 2 ^ (409 + 2 * (s - a))) * 10 ^ places :=
        mul_le_mul_of_nonneg_right (mul_le_mul_of_nonneg_right (by linarith only [pi, b5, b239]) (sub_nonneg.2 T0)) (by positivity)
      _ = _ := by field_simp
  --> ⊢ 4 * Real.pi * (↑T / 2 ^ (2 * s) + 2 ^ 141 * delta ^ 2) < ↑hi / 10 ^ places
  · rw [de, ← add_div, lt_div_iff₀ (by positivity), ← mul_lt_mul_iff_left₀ (mul_pos W0 W0)]
    --> ⊢ 4 * Real.pi * ((↑T + 2 ^ (141 + 2 * (s - a))) / 2 ^ (2 * s)) * 10 ^ places * (2 ^ (2 * s) * 2 ^ (2 * s)) < ↑hi * (2 ^ (2 * s) * 2 ^ (2 * s))
    calc _ = 4 * Real.pi * 2 ^ (2 * s) * (T + 2 ^ (141 + 2 * (s - a))) * 10 ^ places := by field_simp
      _ ≤ 16 * (4 * A - (B + 2) + 10) * (T + 2 ^ (141 + 2 * (s - a))) * 10 ^ places :=
        mul_le_mul_of_nonneg_right (mul_le_mul_of_nonneg_right (by linarith only [pi, b5, b239]) (by positivity)) (by positivity)
      _ < _ := u

lemma chunk_step {n S : ℕ} (m x T : ℕ) (h : ∑ c ∈ range n, action c * 1073741824 ^ (400 * c) = S) (e : action n = x)
    (k : m = n + 1 ∧ T = S + x * 1073741824 ^ (400 * n)) : ∑ c ∈ range m, action c * 1073741824 ^ (400 * c) = T := by
  rw [k.1, k.2, sum_range_succ, h, e]; push_cast; /-> ⊢ ↑S + ↑x * 1073741824 ^ (400 * n) = ↑S + ↑x * 1073741824 ^ (400 * n) -/ rfl

end Kerr

lemma action_total : ∑ c ∈ Finset.range 8, Numerics.action c * 1073741824 ^ (400 * c) = ((937214081676627198186359…(25720 characters) : ℕ) : ℝ) := by
  have h : ∑ c ∈ Finset.range 0, Numerics.action c * 1073741824 ^ (400 * c) = ((0 : ℕ) : ℝ) := by simp
  replace h := chunk_step 1 705438257549020504848517…(3613 characters) 705438257549020504848517…(3613 characters) h (by simp [Numerics.action]) (by decide +kernel)
  replace h := chunk_step 2 404613144131929072543987…(3613 characters) 926804117995494723838912…(7225 characters) h (by simp [Numerics.action]) (by decide +kernel)
  replace h := chunk_step 3 523032035705488128608011…(3613 characters) 274425349360248297706711…(10838 characters) h (by simp [Numerics.action]) (by decide +kernel)
  replace h := chunk_step 4 316880347290606234753864…(3613 characters) 380837064276649375890691…(14450 characters) h (by simp [Numerics.action]) (by decide +kernel)
  replace h := chunk_step 5 175988759216881717727350…(3613 characters) 484481056415767239206676…(18062 characters) h (by simp [Numerics.action]) (by decide +kernel)
  replace h := chunk_step 6 461586518934928821436368…(3613 characters) 291066990316925904746198…(21675 characters) h (by simp [Numerics.action]) (by decide +kernel)
  replace h := chunk_step 7 326663100630115477638653…(3613 characters) 471832537695976811697886…(25287 characters) h (by simp [Numerics.action]) (by decide +kernel)
  replace h := chunk_step 8 283271596910523149965482…(434 characters) 937214081676627198186359…(25720 characters) h (by simp [Numerics.action]) (by decide +kernel)
  exact h

theorem main : Facts → Claim (11.700896524559653878653972…(25556 characters)) ∧ ¬Claim (11.700896524559653878653972…(25556 characters)) :=
  fun F => kerr_final F 937214081676627198186359…(25720 characters) 198685836950052051695431…(25720 characters) 421142523655071166954243…(25718 characters) 14 12 (nat_lit 117008965245596538786539…(25558 characters)) (nat_lit 117008965245596538786539…(25558 characters)) (nat_lit 25556)
    (by rw [F.1.2.2]; exact action_total) F.1.1 F.1.2.1 (by decide +kernel) (by decide +kernel) (by decide +kernel)
```
